# The dilute Bose gas of hard spheres: a lower bound proved in Lean

## Problem

I want a rigorous lower bound on the ground-state energy per particle of a dilute gas of bosonic hard spheres in three dimensions, divided by Lenz's low-density value 4πρa. The spheres have the diameter a = 1, which is also their scattering length, and the density is ρ = 0.001. With ħ²/2m = 1 the Hamiltonian is −Σᵢ Δᵢ, on wavefunctions that vanish wherever two spheres overlap. There are N spheres with their centres in a cube of volume N/ρ, in the limit of large N. The ratio is known to tend to 1 as the density goes to 0, but I want an explicit number at this density. The known value, from my own diffusion Monte Carlo calculation, is 1.134.

Please build on Dyson's lemma, which trades kinetic energy for a softer potential of longer range, in any generalisation that you can prove, and give me the tightest bound that you can get from it.

## Result

The exact value is at least 1.09177757203137. That is below the reference value by 3.7% of that value's size. The proof may go beyond the method asked for, which alone could give a much weaker bound.

## The claim in Lean 4

```lean
import Mathlib

open MeasureTheory

abbrev Space := EuclideanSpace ℝ (Fin 3)

/-- The number of spheres per unit volume. -/
noncomputable def density : ℝ := 0.001

/-- `ψ` is a normalised state of `N` bosons. -/
def IsState (N : ℕ) (ψ : (Fin N → Space) → ℝ) : Prop :=
  ContDiff ℝ (⊤ : ℕ∞) ψ ∧ HasCompactSupport ψ ∧
    (∀ i j : Fin N, ∀ x, ψ (x ∘ Equiv.swap i j) = ψ x) ∧ ∫ x, ψ x ^ 2 = 1

noncomputable def kinetic {N : ℕ} (ψ : (Fin N → Space) → ℝ) : ℝ :=
  ∫ x, ∑ i, ∑ k, fderiv ℝ ψ x (Pi.single i (EuclideanSpace.single k 1)) ^ 2

/-- The arrangements of `N` spheres of diameter 1 that don't overlap, with their centres in a cube of
side `L`. -/
def arrangements (N : ℕ) (L : ℝ) : Set (Fin N → Space) :=
  {x | (∀ i k, x i k ∈ Set.Icc 0 L) ∧ ∀ i j, i ≠ j → 1 ≤ ‖x i - x j‖}

/-- At every large enough size, every state's energy per particle is at least `bound` times Lenz's
value, `4 * π * density`. -/
def Claim (bound : ℝ) : Prop :=
  ∀ᶠ n : ℕ in Filter.atTop, ∀ ψ, IsState n ψ →
    Function.support ψ ⊆ arrangements n ((n / density) ^ (1 / 3 : ℝ)) →
    n * (4 * Real.pi * density) * bound ≤ kinetic ψ
```

## Numerical facts

These assertions were checked in ball arithmetic. The proof assumes them, as the proposition `Facts` about exact real numbers, with their definitions in the namespace `Numerics`. A body of `...` stands for an array in the certificate.

```python
# The finite facts behind the bound. solver/README.md explains the symbols.
k2 = 4 * pi * 0.001
t = 1.00000000000000000001  # Every lattice error is within this factor.
s0 = 0.000001

def size(i: Nat) -> Nat: ...
def par(i: Nat) -> Real: ...
n = size(0)   # radial cells
nc = size(1)  # isolation classes
nd = size(2)  # cells for the dipole moment
nk = size(3)  # charges in a barrier
nx = size(4)  # cells for the direction cosine
nm = size(5)  # shapes
nq = size(6)  # barriers for each shape and class
mu = par(0)
Lam = par(1)
e = par(2)
Tm = par(4)
Dmax = par(5)
ell = par(6)
Km = par(3)
def s(j: Nat) -> Real: ...
def D(j: Nat) -> Real: ...
def A(j: Nat) -> Real: ...
def Pen(j: Nat) -> Real: ...
def al(j: Nat) -> Real: ...
def be(j: Nat) -> Real: ...
def mi(j: Nat) -> Nat: ...
def eta(j: Nat) -> Real: ...
def knee(j: Nat) -> Real: ...
def X(i: Nat) -> Real: ...
def pole(k: Nat) -> Real: ...
def sh(m: Nat, i: Nat) -> Real: ...
def co(m: Nat, c: Nat, q: Nat, k: Nat) -> Real: ...
def tau(m: Nat, c: Nat, q: Nat) -> Real: ...
def tb(m: Nat, c: Nat, q: Nat) -> Real: ...
def L(c: Nat) -> Real: ...
def P(c: Nat) -> Real: ...
def Pm(c: Nat) -> Real: ...
def sg(c: Nat, i: Nat) -> Real: ...
def d(i: Nat) -> Real: ...
def lam(c: Nat, i: Nat) -> Real: ...

assert 1.09177757203137 <= mu - Lam * t ** 6
assert 0 < k2 and 0 < e and 2 * e < 1 and 0 <= Tm and 0 < ell and 0 <= Dmax and Dmax < Lam
assert s(0) == 0 and L(0) == 0 and d(0) == 0 and 1 < d(nd) and 0 < nc and L(nc - 1) <= L(nc) and P(nc - 1) <= 0
assert all(s(j) < s(j + 1) and 0 <= D(j) and D(j) <= Dmax and 0 <= A(j) and 0 <= Pen(j)
           and (1 <= s(j) or A(j) == 0 and Pen(j) == 0) for j in range(n))
assert all(L(c) <= ell and (P(c) <= 0 or L(c + 1) + 1 <= s(n))
           and all(s(j + 1) <= L(c) + 1 or L(c + 1) + 1 <= s(j) or P(c) <= Pen(j) for j in range(n)) for c in range(nc))
assert all(0 <= Pm(c) and all(s(j + 1) <= L(c) or Pen(j) <= Pm(c) for j in range(n)) for c in range(nc))

# The potential W of the radial source A + Pen.
@table(n)
def vol(j: Nat) -> Real:
    return (s(j + 1) ** 3 - s(j) ** 3) / 3
@table(n + 1)
def M1(j: Nat) -> Real:
    return 0 if j == 0 else M1(j - 1) + k2 * (A(j - 1) + Pen(j - 1)) * (vol(j - 1) / t) / s(j)
@table(n + 1)
def M2(j: Nat) -> Real:
    return 0 if j == 0 else M2(j - 1) + k2 * (A(j - 1) + Pen(j - 1)) * (vol(j - 1) / t)
@table(n + 1)
def W(j: Nat) -> Real:
    return 0 if j == 0 else M1(j) - M2(j) / s(j)
@table(n)
def rc(j: Nat) -> Real:
    return 1 / (s(j + 1) + 1)
assert W(n) <= Tm * t and all(W(j) <= Tm * (t - rc(j) / t) for j in range(n))

# Barriers: sums of charges co on the axis, below the shape sh on the unit sphere, and negative at radius L.
assert 0 < nx and 0 < nq and X(0) == -1 and X(nx) == 1 and all(-1 <= X(i) and X(i) <= 1 for i in range(nx + 1)) and all(abs(pole(k)) <= 0.9 for k in range(nk))
def coulomb(R: Real, a: Real, x: Real) -> Real:
    return 1 / sqrt(R ** 2 + a ** 2 - 2 * R * a * x)
@table(nc, nx + 1, nk)
def ax(b: Nat, i: Nat, k: Nat) -> Real:
    return coulomb(max(L(b), 1), pole(k), X(i))
@table(nc, nx, nk)
def gap(b: Nat, i: Nat, k: Nat) -> Real:
    return ax(b, i, k) + ax(b, i + 1, k) - 2 * coulomb(max(L(b), 1), pole(k), (X(i) + X(i + 1)) / 2)
def peak(m: Nat, c: Nat, q: Nat, b: Nat, i: Nat) -> Real:
    return max(sum(co(m, c, q, k) * ax(b, i, k) for k in range(nk)), sum(co(m, c, q, k) * ax(b, i + 1, k) for k in range(nk))) + sum(abs(co(m, c, q, k)) * gap(b, i, k) for k in range(nk))
assert all(tb(m, c, 0) == 0 and tb(m, c, nq) == 1
           and all(peak(m, c, q, c, i) <= 0 and tau(m, c, q) + peak(m, c, q, 0, i) <= sh(m, i) for q in range(nq) for i in range(nx))
           for m in range(nm) for c in range(nc))

# On a sphere whose centre is in radial cell j, D lies above a multiple of a shape.
def find(x: Real, i: Nat, k: Nat) -> Nat:
    return i if k == 0 else find(x, i + 2 ** (k - 1) if i + 2 ** (k - 1) < n and s(i + 2 ** (k - 1)) <= x else i, k - 1)
def Dlow(x: Real, i: Nat) -> Real:
    return D(i) if i < n and x < s(i + 1) else 0
def reach(j: Nat, i: Nat) -> Real:
    x = sqrt(s(j + 1) ** 2 + 1 - 2 * s(j + 1) * X(i)) + s0
    return Dlow(x, find(x, 0, 17))
assert all(D(j + 1) <= D(j) for j in range(n - 1))
assert all(A(j) == 0 or 1 < s(j) and 0 <= be(j) and mi(j) < nm
           and all(al(j) + be(j) * sh(mi(j), i) <= reach(j, i) for i in range(nx))
           and all(0 <= al(j) + be(j) * tau(mi(j), c, q) for c in range(nc) for q in range(nq)) for j in range(n))

# What the hits on one ball may fall short of A times their chance.
@table(n, nk)
def gapr(j: Nat, k: Nat) -> Real:
    return 1 / (s(j) - pole(k)) + 1 / (s(j + 1) - pole(k)) - 2 * (1 / ((s(j) + s(j + 1)) / 2 - pole(k)))
def offset(c: Nat, j: Nat, q: Nat) -> Real:
    return be(j) * (min(sum(co(mi(j), c, q, k) * (1 / (s(j) - pole(k))) for k in range(nk)), sum(co(mi(j), c, q, k) * (1 / (s(j + 1) - pole(k))) for k in range(nk)))
                    - sum(abs(co(mi(j), c, q, k)) * gapr(j, k) for k in range(nk)) - 20 * (t - 1) * sum(abs(co(mi(j), c, q, k)) for k in range(nk)))
def excess(j: Nat, u: Real, v: Real, p: Real) -> Real:
    return A(j) * p - max(0, eta(j) * (p - knee(j))) - (1 - p) * (u * p + v)
def piece(j: Nat, u: Real, v: Real, a: Real, b: Real) -> Real:
    return max(max(excess(j, u, v, a), excess(j, u, v, b)), excess(j, u, v, max(a, min(b, knee(j)))))
def delta(c: Nat, j: Nat, q: Nat) -> Real:
    return 0 if q == 0 else 0 if A(j) == 0 else max(delta(c, j, q - 1), piece(j, al(j) + be(j) * tau(mi(j), c, q - 1), offset(c, j, q - 1), tb(mi(j), c, q - 1) * (t ** 2 / s(j)), tb(mi(j), c, q) * (t ** 2 / s(j))))
@table(nc)
def K(c: Nat) -> Real:
    return sum(k2 * (delta(c, j, nq) + Pen(j)) * (t * vol(j)) for j in range(n))

# The cost of too little shielding, for hitting distances in blocks of 32 cells.
assert all(0 <= eta(j) and (1 <= s(j) or eta(j) == 0) for j in range(n))
def shade(b: Nat, j: Nat) -> Real:
    return 1 / (s(j + 1) + s(min(n, 32 * b + 32))) - 1 / (s(j) * s(32 * b) + 1) if 2 <= s(32 * b) else 0
def hinge(b: Nat, j: Nat) -> Real:
    return 0 if eta(j) == 0 else eta(j) * max(0, 1 / s(j) + s0 - shade(b, j) - knee(j))
@table(n // 32 + 1)
def K1(b: Nat) -> Real:
    return sum(k2 * hinge(b, j) * (t * vol(j)) for j in range(n))
assert all(K1(b) <= Km for b in range(n // 32 + 1))

# The generalised Dyson lemma, for each class, dipole moment and hitting distance.
@table(nc)
def hm(c: Nat) -> Real:
    return k2 * (Lam + Pm(c))
@table(nc, nd)
def mm(c: Nat, i: Nat) -> Real:
    return mu + K(c) + lam(c, i) ** 2 * (k2 * ((1 + 2 * e) / (8 * e * (1 - 2 * e))))
@table(nc, nd)
def uu(c: Nat, i: Nat) -> Real:
    return lam(c, i) * (3.05 / max(L(c), 0.6))
@table(nc, nd)
def share(c: Nat, i: Nat) -> Real:
    return 1 / sqrt(1 + 1 / max(L(c), 0.6) ** 2 + 2 * min(1, d(i + 1)) / max(L(c), 0.6)) / t ** 2
def need(c: Nat, i: Nat, r: Real, q: Real, w: Real, k: Real, g: Real) -> Real:
    b = mm(c, i) * (t - r) - hm(c) / 6 + Tm * max(0, sg(c, i) * (t - q) - (t - r)) + uu(c, i) * r - lam(c, i) * (d(i) - t + 1) + sg(c, i) * (t - 1 - w) + t * k - share(c, i) * g
    return hm(c) * ((mm(c, i) + Km) / 6 + 1.2 * lam(c, i)) + max(0, b) ** 2 / (4 * (t - r))
def worst(c: Nat, i: Nat, r: Real, r2: Real, q: Real, w: Real, k: Real, lo: Real, inv: Real) -> Real:
    return max(uu(c, i) * (hm(c) / 6 + (mm(c, i) + Km - uu(c, i)) * (t - r / t)),
               max(need(c, i, r / t, q / t, w, k, uu(c, i) / t * inv + lam(c, i) * (2 - t) * inv ** 2),
                   need(c, i, r2 / t, q / t, w, k, uu(c, i) / t * inv - lam(c, i) * t / max(lo, 0.6) ** 2)))
@table(nd, n)
def rho(i: Nat, j: Nat) -> Real:
    return 1 / sqrt(s(j + 1) ** 2 + 1 + 2 * s(j + 1) * min(1, d(i + 1)))
@table(nd, n)
def rho2(i: Nat, j: Nat) -> Real:
    return max(rho(i, j), min(0.99, rho(i, j) + 2 * s(j) * d(i) * rho(i, j) ** 3))
assert all(0 <= lam(c, i) and 0 <= sg(c, i) and 0 <= d(i) and (lam(c, i) == 0 or 0.6 <= L(c)) and 2 * uu(c, i) <= mm(c, i) + Km
           and worst(c, i, 0, 0, 0, W(n), K1(0), s(n), 0) <= (1 - 2 * e) * (Lam + P(c))
           and all(s(j + 1) <= L(c) or worst(c, i, rho(i, j), rho2(i, j), rc(j), W(j), K1(j // 32), s(j), 1 / s(j + 1)) <= (1 - 2 * e) * (Lam - D(j) + P(c)) for j in range(n))
           for i in range(nd) for c in range(nc))
```

The certificate's arrays, by value or by size: size = [45207, 37, 120, 8, 1000, 161, 8]; par: 7; s: 45208; D: 45207; A: 45207; Pen: 45207; al: 45207; be: 45207; eta: 45207; knee: 45207; L: 38; P: 37; d: 121; lam: 37 × 120; sg: 37 × 120; Pm: 37; X: 1001; pole = [0.0, -0.6, -0.4, -0.2, 0.2, 0.4, 0.6, 0.8]; sh: 161 × 1000; co: 161 × 37 × 8 × 8; tau: 161 × 37 × 8; tb: 161 × 37 × 9; mi: 45207.

## Proof

Comments that start with `-->` or `/->` are Lean's own output: what is new in the first goal and its hypotheses before the next tactic, apart from very long entries. In them, … is a subterm that hasn't changed since that goal or hypothesis was last shown.

```lean
section
open MeasureTheory Filter Topology Finset
noncomputable section
namespace HS
set_option maxHeartbeats 4000000

/-! ## Potential theory on the cubic lattice -/

abbrev Z3 := Fin 3 → ℤ
def ee (k : Fin 3) : Z3 := Pi.single k 1
/-- Minus the lattice Laplacian. -/
def Lp (u : Z3 → ℝ) (n : Z3) : ℝ := ∑ k, (2 * u n - u (n + ee k) - u (n - ee k))
def Adj (n m : Z3) : Prop := ∃ k, m = n + ee k ∨ m = n - ee k
def emb : Z3 →+ Space where
  toFun n := WithLp.toLp 2 (fun k => (n k : ℝ))
  map_zero' := by ext; /-> i✝ : Fin 3  ⊢ (WithLp.toLp 2 fun k => ↑(0 k)).ofLp i✝ = WithLp.ofLp 0 i✝ -/ simp
  map_add' := by intros; ext; /-> x✝ y✝ : Z3;  i✝ : Fin 3  ⊢ (WithLp.toLp 2 fun k => ↑((x✝ + y✝) k)).ofLp i✝ = ((WithLp.toLp 2 fun k => ↑(x✝ k)) + WithLp.toLp 2 fun k => ↑(y✝ k)).ofLp i✝ -/ simp
@[simp] lemma emb_apply (n : Z3) (k) : emb n k = n k := rfl
def nr (n : Z3) : ℝ := ‖emb n‖

lemma norm_sq3 (v : Space) : ‖v‖ ^ 2 = v 0 ^ 2 + v 1 ^ 2 + v 2 ^ 2 := by
  simp [EuclideanSpace.norm_sq_eq, Fin.sum_univ_three]
lemma norm_le3 {v : Space} {a : ℝ} (h : ∀ k, |v k| ≤ a) : ‖v‖ ≤ 7 / 4 * a := by
  have h0 : 0 ≤ a := (abs_nonneg _).trans (h 0)
  have h1 k : v k ^ 2 ≤ a ^ 2 := sq_le_sq' (abs_le.1 (h k)).1 (abs_le.1 (h k)).2
  refine (abs_le_of_sq_le_sq' ?_ (by positivity)).2
  --> ⊢ ‖v‖ ^ 2 ≤ (7 / 4 * a) ^ 2
  rw [norm_sq3]; /-> ⊢ v.ofLp 0 ^ 2 + v.ofLp 1 ^ 2 + v.ofLp 2 ^ 2 ≤ (7 / 4 * a) ^ 2 -/ nlinarith [h1 0, h1 1, h1 2]
lemma nr_nonneg (n) : 0 ≤ nr n := norm_nonneg _
@[simp] lemma nr_zero : nr 0 = 0 := by simp [nr]
@[simp] lemma nr_neg (n) : nr (-n) = nr n := by simp [nr]
lemma nr_sq (n) : nr n ^ 2 = (n 0 : ℝ) ^ 2 + (n 1 : ℝ) ^ 2 + (n 2 : ℝ) ^ 2 := by
  simp [nr, norm_sq3]
lemma nr_comm (n m) : nr (n - m) = nr (m - n) := by rw [← nr_neg, neg_sub]
lemma nr_add (n m) : nr (n + m) ≤ nr n + nr m := by simp [nr, norm_add_le]
lemma nr_tri (a b c) : nr (a - c) ≤ nr (a - b) + nr (b - c) := by
  simpa using nr_add (a - b) (b - c)
lemma nr_add' (n m) : nr n - nr m ≤ nr (n + m) := by simpa using nr_add (n + m) (-m)
lemma coord_le (n : Z3) (k) : |(n k : ℝ)| ≤ nr n := by
  simpa [nr] using PiLp.norm_apply_le (emb n) k
lemma nr_shift (n : Z3) (c : ℤ) (k) : nr (n + c • ee k) ^ 2 = nr n ^ 2 + 2 * c * n k + c ^ 2 := by
  rw [nr_sq, nr_sq]; /-> ⊢ ↑((n + c • ee k) 0) ^ 2 + ↑((n + c • ee k) 1) ^ 2 + ↑((n + c • ee k) 2) ^ 2 = ↑(n 0) ^ 2 + ↑(n 1) ^ 2 + ↑(n 2) ^ 2 + 2 * ↑c * ↑(n k) + ↑c ^ 2 -/ fin_cases k <;> simp [ee] <;> ring
lemma nr_pe (n : Z3) (k) : nr (n + ee k) ^ 2 = nr n ^ 2 + 2 * n k + 1 := by
  simpa using nr_shift n 1 k
lemma nr_me (n : Z3) (k) : nr (n - ee k) ^ 2 = nr n ^ 2 - 2 * n k + 1 := by
  simpa [sub_eq_add_neg] using nr_shift n (-1) k
@[simp] lemma nr_ee (k) : nr (ee k) = 1 := by
  have := nr_pe 0 k
  --> this : nr (0 + ee k) ^ 2 = nr 0 ^ 2 + 2 * ↑(0 k) + 1
  simp only [zero_add, nr_zero, Pi.zero_apply, Int.cast_zero] at this
  --> this : nr (ee k) ^ 2 = 0 ^ 2 + 2 * 0 + 1
  nlinarith [nr_nonneg (ee k)]
lemma Adj.dist {n m} (h : Adj n m) : nr (m - n) = 1 := by
  obtain ⟨k, rfl | rfl⟩ := h <;> simp
lemma Adj.le {n m} (h : Adj n m) (x) : nr (m - x) ≤ nr (n - x) + 1 := by
  linarith [nr_tri m n x, h.dist]
lemma Adj.ge {n m} (h : Adj n m) (x) : nr (n - x) ≤ nr (m - x) + 1 := by
  linarith [nr_tri n m x, h.dist, nr_comm n m]

lemma ball_fin (R : ℝ) : {n : Z3 | nr n ≤ R}.Finite := by
  refine (Set.finite_Icc (fun _ => -⌈R⌉ : Z3) (fun _ => ⌈R⌉)).subset fun n hn => ?_
  --> n : Fin 3 → ℤ;  hn : n ∈ {n | nr n ≤ R}  ⊢ n ∈ Set.Icc (fun x => -⌈R⌉) fun x => ⌈R⌉
  have h k : |n k| ≤ ⌈R⌉ := by exact_mod_cast (coord_le n k).trans (le_trans hn (Int.le_ceil R))
  exact ⟨fun k => (abs_le.1 (h k)).1, fun k => (abs_le.1 (h k)).2⟩
def ball (R : ℝ) : Finset Z3 := (ball_fin R).toFinset
@[simp] lemma mem_ball {R n} : n ∈ ball R ↔ nr n ≤ R := by simp [ball]

lemma Lp_add (u v : Z3 → ℝ) (n) : Lp (fun n => u n + v n) n = Lp u n + Lp v n := by
  simp only [Lp, Fin.sum_univ_three]; ring
lemma Lp_sub (u v : Z3 → ℝ) (n) : Lp (fun n => u n - v n) n = Lp u n - Lp v n := by
  simp only [Lp, Fin.sum_univ_three]; ring
lemma Lp_mul (c : ℝ) (u : Z3 → ℝ) (n) : Lp (fun n => c * u n) n = c * Lp u n := by
  simp only [Lp, Fin.sum_univ_three]; /-> ⊢ 2 * (c * u n) - c * u (n + ee 0) - c * u (n - ee 0) + (2 * (c * u n) - c * u (n + ee 1) - c * u (n - ee 1)) + (2 * (c * u n) - c * u (n + ee 2) - c * u (n - ee 2)) = c * (2 * u n - u (n + ee 0) - u (n - ee 0) + (2 * u n - u (n + ee 1) - u (n - ee 1)) + (2 * u n - u (n + ee 2) - u (n - ee 2))) -/ ring
lemma Lp_div (c : ℝ) (u : Z3 → ℝ) (n) : Lp (fun n => u n / c) n = Lp u n / c := by
  simp only [Lp, Fin.sum_univ_three]; /-> ⊢ 2 * (u n / c) - u (n + ee 0) / c - u (n - ee 0) / c + (2 * (u n / c) - u (n + ee 1) / c - u (n - ee 1) / c) + (2 * (u n / c) - u (n + ee 2) / c - u (n - ee 2) / c) = (2 * u n - u (n + ee 0) - u (n - ee 0) + (2 * u n - u (n + ee 1) - u (n - ee 1)) + (2 * u n - u (n + ee 2) - u (n - ee 2))) / c -/ ring
lemma Lp_const (c : ℝ) (n) : Lp (fun _ => c) n = 0 := by
  simp only [Lp, Fin.sum_univ_three]; /-> ⊢ 2 * c - c - c + (2 * c - c - c) + (2 * c - c - c) = 0 -/ ring
lemma Lp_sum {ι} (s : Finset ι) (u : ι → Z3 → ℝ) (n) :
    Lp (fun n => ∑ i ∈ s, u i n) n = ∑ i ∈ s, Lp (u i) n := by
  simp only [Lp]; rw [sum_comm]; /-> ⊢ ∑ x, (2 * ∑ i ∈ s, u i n - ∑ i ∈ s, u i (n + ee x) - ∑ i ∈ s, u i (n - ee x)) = ∑ y, ∑ x ∈ s, (2 * u x n - u x (n + ee y) - u x (n - ee y)) -/ simp only [sum_sub_distrib, mul_sum]
lemma Lp_shift (u : Z3 → ℝ) (x n) : Lp (fun n => u (n - x)) n = Lp u (n - x) := by
  simp only [Lp, add_sub_right_comm, sub_right_comm n _ x]
lemma Lp_shift' (u : Z3 → ℝ) (x n) : Lp (fun n => u (x + n)) n = Lp u (x + n) := by
  simp only [Lp, add_assoc, add_sub_assoc]
lemma Lp_sq (n) : Lp (fun n => nr n ^ 2) n = -6 := by
  simp only [Lp, Fin.sum_univ_three, nr_pe, nr_me]; /-> ⊢ 2 * nr n ^ 2 - (nr n ^ 2 + 2 * ↑(n 0) + 1) - (nr n ^ 2 - 2 * ↑(n 0) + 1) + (2 * nr n ^ 2 - (nr n ^ 2 + 2 * ↑(n 1) + 1) - (nr n ^ 2 - 2 * ↑(n 1) + 1)) + (2 * nr n ^ 2 - (nr n ^ 2 + 2 * ↑(n 2) + 1) - (nr n ^ 2 - 2 * ↑(n 2) + 1)) = -6 -/ ring
lemma Lp_sq' (x n) : Lp (fun n => nr (n - x) ^ 2) n = -6 := by
  rw [Lp_shift (fun n => nr n ^ 2), Lp_sq]

/-- The maximum principle. -/
lemma mp0 (S : Finset Z3) (u : Z3 → ℝ) (h1 : ∀ n ∈ S, 0 ≤ Lp u n)
    (h2 : ∀ n ∈ S, u n < 0 → ∀ m ∉ S, Adj n m → 0 ≤ u m) : ∀ n ∈ S, 0 ≤ u n := by
  intro x hx
  --> x : Z3;  hx : x ∈ S  ⊢ 0 ≤ u x
  by_contra! hneg
  --> hneg : u x < 0  ⊢ False
  obtain ⟨a, ha, hmin⟩ := S.exists_min_image u ⟨x, hx⟩
  --> a : Z3;  ha : a ∈ S;  hmin : ∀ x' ∈ S, u a ≤ u x'
  obtain ⟨b, hb, hmax⟩ := (S.filter (u · = u a)).exists_max_image (· 0) ⟨a, by simp [ha]⟩
  --> b : Z3;  hb : b ∈ {x ∈ S | u x = u a};  hmax : ∀ x' ∈ {x ∈ S | u x = u a}, x' 0 ≤ b 0
  obtain ⟨hb, hba⟩ := mem_filter.1 hb
  --> hb : b ∈ S;  hba : u b = u a
  have hb0 : u b < 0 := by linarith [hmin x hx]
  have h3 m (h : Adj b m) : u b ≤ u m := by
    by_cases hm : m ∈ S
    --> hm : m ∈ S
    · linarith [hmin m hm]
    --> hm : m ∉ S
    · linarith [h2 b hb hb0 m hm h]
  have h4 := h1 b hb
  --> h4 : 0 ≤ Lp u b
  simp only [Lp, Fin.sum_univ_three] at h4
  --> h4 : 0 ≤ 2 * u b - u (b + ee 0) - u (b - ee 0) + (2 * u b - u (b + ee 1) - u (b - ee 1)) + (2 * u b - u (b + ee 2) - u (b - ee 2))
  have p k := h3 _ ⟨k, .inl rfl⟩
  --> p : ∀ (k : Fin 3), u b ≤ u (b + ee k)
  have q k := h3 _ ⟨k, .inr rfl⟩
  --> q : ∀ (k : Fin 3), u b ≤ u (b - ee k)
  have h5 : u (b + ee 0) = u a := by linarith [p 0, p 1, p 2, q 0, q 1, q 2]
  by_cases hm : b + ee 0 ∈ S
  --> hm : b + ee 0 ∈ S
  · have := hmax _ (mem_filter.2 ⟨hm, h5⟩); /-> this : (b + ee 0) 0 ≤ b 0 -/ simp [ee] at this
  --> hm : b + ee 0 ∉ S
  · linarith [h2 b hb hb0 _ hm ⟨0, .inl rfl⟩]

lemma mp (S : Finset Z3) (u v : Z3 → ℝ) (h1 : ∀ n ∈ S, Lp u n ≤ Lp v n)
    (h2 : ∀ n ∈ S, ∀ m ∉ S, Adj n m → u m ≤ v m) : ∀ n ∈ S, u n ≤ v n := by
  simpa using mp0 S (fun n => v n - u n) (by simpa [Lp_sub] using h1)
    (fun n hn _ => by simpa using h2 n hn)

lemma mp' (S : Finset Z3) (u v : Z3 → ℝ) (h1 : ∀ n ∈ S, Lp u n ≤ Lp v n)
    (h2 : ∀ m ∉ S, u m ≤ v m) (n) : u n ≤ v n := by
  by_cases h : n ∈ S
  --> h : n ∈ S
  exacts [mp S u v h1 (fun _ _ m hm _ => h2 m hm) n h, h2 n h]

lemma exists_Gr (S : Finset Z3) (f : Z3 → ℝ) :
    ∃ u : Z3 → ℝ, (∀ n ∉ S, u n = 0) ∧ ∀ n ∈ S, Lp u n = f n := by
  let E (u : S → ℝ) (n : Z3) : ℝ := if h : n ∈ S then u ⟨n, h⟩ else 0
  have e1 u v : E (u + v) = fun n => E u n + E v n := by ext n; /-> n : Z3  ⊢ E (u + v) n = E u n + E v n -/ by_cases h : n ∈ S <;> simp [E, h]
  have e2 (c : ℝ) u : E (c • u) = fun n => c * E u n := by ext n; /-> n : Z3  ⊢ E (c • u) n = c * E u n -/ by_cases h : n ∈ S <;> simp [E, h]
  let T : (S → ℝ) →ₗ[ℝ] (S → ℝ) :=
    { toFun := fun u n => Lp (E u) n
      map_add' := by intro u v; ext n; /-> u v : ↥S → ℝ;  n : ↥S  ⊢ Lp (E (u + v)) ↑n = ((fun n => Lp (E u) ↑n) + fun n => Lp (E v) ↑n) n -/ simp [e1, Lp_add]
      map_smul' := by intro u v; ext n; simp [e2, Lp_mul] }
  have le u v (h : T u = T v) : u ≤ v := fun n => by
    --> u v : ↥S → ℝ;  h : T u = T v;  n : ↥S  ⊢ u n ≤ v n
    simpa [E] using mp' S (E u) (E v) (fun n hn => (congrFun h ⟨n, hn⟩).le)
      (fun m hm => by simp [E, hm]) n
  obtain ⟨u, hu⟩ := (LinearMap.injective_iff_surjective (f := T)).1
    (fun u v h => le_antisymm (le u v h) (le v u h.symm)) (fun n => f n)
  --> u : ↥S → ℝ;  hu : T u = fun n => f ↑n
  exact ⟨E u, fun n hn => by simp [E, hn], fun n hn => congrFun hu ⟨n, hn⟩⟩

/-- The Dirichlet Green operator. -/
def Gr (S : Finset Z3) (f : Z3 → ℝ) : Z3 → ℝ := (exists_Gr S f).choose
lemma Gr_out {S : Finset Z3} {f n} (h : n ∉ S) : Gr S f n = 0 := (exists_Gr S f).choose_spec.1 n h
lemma Lp_Gr {S : Finset Z3} {f n} (h : n ∈ S) : Lp (Gr S f) n = f n :=
  (exists_Gr S f).choose_spec.2 n h
lemma Gr_nonneg {S : Finset Z3} {f : Z3 → ℝ} (h : ∀ n ∈ S, 0 ≤ f n) (n) : 0 ≤ Gr S f n :=
  mp' S (fun _ => 0) _ (fun n hn => by simp [Lp_const, Lp_Gr hn, h n hn])
    (fun m hm => (Gr_out hm).ge) n
lemma Lp_nonpos {u : Z3 → ℝ} {n} (h : ∀ m, u n ≤ u m) : Lp u n ≤ 0 :=
  sum_nonpos fun k _ => by linarith [h (n + ee k), h (n - ee k)]
lemma Lp_nonneg {u : Z3 → ℝ} {n} (h : ∀ m, u m ≤ u n) : 0 ≤ Lp u n :=
  sum_nonneg fun k _ => by linarith [h (n + ee k), h (n - ee k)]

/-- The harmonic extension into `S`. -/
def Hx (S : Finset Z3) (u : Z3 → ℝ) : Z3 → ℝ := fun n => u n - Gr S (Lp u) n
lemma Hx_out {S : Finset Z3} {u n} (h : n ∉ S) : Hx S u n = u n := by simp [Hx, Gr_out h]
lemma Lp_Hx {S : Finset Z3} {u n} (h : n ∈ S) : Lp (Hx S u) n = 0 := by
  unfold Hx; /-> ⊢ Lp (fun n => u n - Gr S (Lp u) n) n = 0 -/ simp [Lp_sub, Lp_Gr h]
lemma Hx_le {S : Finset Z3} {u : Z3 → ℝ} {c} (h : ∀ n ∉ S, u n ≤ c) (n) : Hx S u n ≤ c :=
  mp' S _ (fun _ => c) (fun n hn => by simp [Lp_const, Lp_Hx hn])
    (fun m hm => by simp [Hx_out hm, h m hm]) n
lemma le_Hx {S : Finset Z3} {u : Z3 → ℝ} {c} (h : ∀ n ∉ S, c ≤ u n) (n) : c ≤ Hx S u n :=
  mp' S (fun _ => c) _ (fun n hn => by simp [Lp_const, Lp_Hx hn])
    (fun m hm => by simp [Hx_out hm, h m hm]) n

/-- Summation by parts. -/
lemma sbp (S : Finset Z3) : ∃ B : Finset Z3, (∀ z ∈ B, z ∉ S) ∧ ∀ u v : Z3 → ℝ,
    (∀ n ∉ S, u n = 0) → ∑ n ∈ S, u n * Lp v n = ∑ n ∈ S, Lp u n * v n + ∑ n ∈ B, Lp u n * v n := by
  let T := S ∪ univ.biUnion fun k => S.image (· + ee k) ∪ S.image (· - ee k)
  refine ⟨T \ S, fun z hz => (mem_sdiff.1 hz).2, fun u v hu => ?_⟩
  --> u v : Z3 → ℝ;  hu : ∀ n ∉ S, u n = 0
  --> ⊢ ∑ n ∈ S, u n * Lp v n = ∑ n ∈ S, Lp u n * v n + ∑ n ∈ T \ S, Lp u n * v n
  rw [add_comm, sum_sdiff subset_union_left]
  --> ⊢ ∑ n ∈ S, u n * Lp v n = ∑ x ∈ S ∪ univ.biUnion fun k => image (fun x => x + ee k) S ∪ image (fun x => x - ee k) S, Lp u x * v x
  have key (a : Z3) (h : ∀ n ∈ S, n + a ∈ T) : ∑ n ∈ T, u (n - a) * v n = ∑ n ∈ S, u n * v (n + a) := by
    symm
    --> ⊢ ∑ n ∈ S, u n * v (n + a) = ∑ n ∈ T, u (n - a) * v n
    refine sum_of_injOn (· + a) (add_left_injective a).injOn h (fun n _ hn => ?_) (by simp)
    --> n : Z3;  x✝ : n ∈ T;  hn : n ∉ (fun x => x + a) '' ↑S  ⊢ u (n - a) * v n = 0
    rw [hu, zero_mul]; /-> ⊢ n - a ∉ S -/ exact fun h => hn ⟨_, h, by simp⟩
  have k0 := key 0 (fun n hn => by simp [T, hn])
  --> k0 : ∑ n ∈ T, u (n - 0) * v n = ∑ n ∈ S, u n * v (n + 0)
  have k1 k := key (ee k) fun n hn => mem_union_right _ (mem_biUnion.2
    ⟨k, mem_univ _, mem_union_left _ (mem_image_of_mem _ hn)⟩)
  --> k1 : ∀ (k : Fin 3), ∑ n ∈ T, u (n - ee k) * v n = ∑ n ∈ S, u n * v (n + ee k)
  have k2 k := key (-ee k) fun n hn => mem_union_right _ (mem_biUnion.2
    ⟨k, mem_univ _, mem_union_right _ (mem_image.2 ⟨n, hn, sub_eq_add_neg _ _⟩)⟩)
  --> k2 : ∀ (k : Fin 3), ∑ n ∈ T, u (n - -ee k) * v n = ∑ n ∈ S, u n * v (n + -ee k)
  simp only [sub_zero, add_zero, sub_neg_eq_add, ← sub_eq_add_neg] at k0 k2
  --> k0 : ∑ x ∈ T, u x * v x = ∑ x ∈ S, u x * v x
  --> k2 : ∀ (k : Fin 3), ∑ x ∈ T, u (x + ee k) * v x = ∑ x ∈ S, u x * v (x - ee k)
  simp only [Lp, mul_sum, sum_mul]
  --> ⊢ ∑ n ∈ S, ∑ i, u n * (2 * v n - v (n + ee i) - v (n - ee i)) = ∑ x ∈ …, ∑ i, (2 * u x - u (x + ee i) - u (x - ee i)) * v x
  rw [sum_comm, sum_comm (s := T)]
  --> ⊢ ∑ y, ∑ x ∈ S, u x * (2 * v x - v (x + ee y) - v (x - ee y)) = ∑ y, ∑ x ∈ T, (2 * u x - u (x + ee y) - u (x - ee y)) * v x
  refine sum_congr rfl fun k _ => ?_
  --> k : Fin 3;  x✝ : k ∈ univ
  --> ⊢ ∑ x ∈ S, u x * (2 * v x - v (x + ee k) - v (x - ee k)) = ∑ x ∈ T, (2 * u x - u (x + ee k) - u (x - ee k)) * v x
  simp only [sub_mul, mul_sub, sum_sub_distrib, mul_assoc, mul_left_comm _ (2 : ℝ), ← mul_sum, k0, k1, k2]
  --> ⊢ 2 * ∑ i ∈ S, u i * v i - ∑ x ∈ S, u x * v (x + ee k) - ∑ x ∈ S, u x * v (x - ee k) = 2 * ∑ x ∈ S, u x * v x - ∑ x ∈ S, u x * v (x - ee k) - ∑ n ∈ S, u n * v (n + ee k)
  ring

/-- Brandt's interior gradient estimate, by reflection. -/
lemma brandt0 (u : Z3 → ℝ) (k) {R M F : ℝ} (hR : 20 ≤ R)
    (h : ∀ n m, nr n ≤ R + 1 → nr m ≤ R + 1 → u n - u m ≤ M ∧ Lp u n - Lp u m ≤ F) :
    u (ee k) - u 0 ≤ 1.6 * M / R + 0.3 * F * R := by
  obtain ⟨hM, hF⟩ := h 0 0 (by simp; linarith) (by simp; /-> ⊢ 0 ≤ R + 1 -/ linarith)
  --> hM : u 0 - u 0 ≤ M;  hF : Lp u 0 - Lp u 0 ≤ F
  rw [sub_self] at hM hF
  --> hM : 0 ≤ M;  hF : 0 ≤ F
  obtain ⟨a, ha, rfl⟩ : ∃ a, 0 ≤ a ∧ M = a * R ^ 2 := ⟨M / R ^ 2, by positivity, by field_simp⟩
  --> ⊢ u (ee k) - u 0 ≤ 1.6 * (a * R ^ 2) / R + 0.3 * F * R
  let σ (n : Z3) : Z3 := n + (1 - 2 * n k) • ee k
  have σk n : σ n k = 1 - n k := by simp [σ, ee]; /-> ⊢ n k + (1 - 2 * n k) = 1 - n k -/ ring
  have σn n : nr (σ n) ^ 2 = nr n ^ 2 + 1 - 2 * n k := by simp only [σ, nr_shift]; push_cast; /-> ⊢ nr n ^ 2 + 2 * (1 - 2 * ↑(n k)) * ↑(n k) + (1 - 2 * ↑(n k)) ^ 2 = nr n ^ 2 + 1 - 2 * ↑(n k) -/ ring
  have σle (n : Z3) (h : (1 : ℝ) ≤ n k) : nr (σ n) ≤ nr n :=
    (abs_le_of_sq_le_sq' (by linarith [σn n]) (nr_nonneg n)).2
  have σL n : Lp (fun n => u (σ n)) n = Lp u (σ n) := by
    refine sum_congr rfl fun j _ => ?_
    --> j : Fin 3;  x✝ : j ∈ univ
    --> ⊢ 2 * (fun n => u (σ n)) n - (fun n => u (σ n)) (n + ee j) - (fun n => u (σ n)) (n - ee j) = 2 * u (σ n) - u (σ n + ee j) - u (σ n - ee j)
    by_cases hj : k = j
    --> hj : k = j
    · subst hj
      --> x✝ : k ∈ univ
      --> ⊢ 2 * (fun n => u (σ n)) n - (fun n => u (σ n)) (n + ee k) - (fun n => u (σ n)) (n - ee k) = 2 * u (σ n) - u (σ n + ee k) - u (σ n - ee k)
      have e1 : σ (n + ee k) = σ n - ee k := by ext i; simp [σ, ee]; /-> i : Fin 3  ⊢ n i + Pi.single k 1 i + (1 - 2 * (n k + 1)) * Pi.single k 1 i = n i + (1 - 2 * n k) * Pi.single k 1 i - Pi.single k 1 i -/ ring
      have e2 : σ (n - ee k) = σ n + ee k := by ext i; simp [σ, ee]; /-> i : Fin 3  ⊢ n i - Pi.single k 1 i + (1 - 2 * (n k - 1)) * Pi.single k 1 i = n i + (1 - 2 * n k) * Pi.single k 1 i + Pi.single k 1 i -/ ring
      simp only [e1, e2]; /-> ⊢ 2 * u (σ n) - u (σ n - ee k) - u (σ n + ee k) = 2 * u (σ n) - u (σ n + ee k) - u (σ n - ee k) -/ ring
    --> hj : ¬k = j
    · have e1 : σ (n + ee j) = σ n + ee j := by ext i; simp [σ, ee, hj]; /-> i : Fin 3  ⊢ n i + Pi.single j 1 i + (1 - 2 * n k) * Pi.single k 1 i = n i + (1 - 2 * n k) * Pi.single k 1 i + Pi.single j 1 i -/ ring
      have e2 : σ (n - ee j) = σ n - ee j := by ext i; simp [σ, ee, hj]; /-> i : Fin 3  ⊢ n i - Pi.single j 1 i + (1 - 2 * n k) * Pi.single k 1 i = n i + (1 - 2 * n k) * Pi.single k 1 i - Pi.single j 1 i -/ ring
      simp only [e1, e2]
  obtain ⟨d, hd⟩ : ∃ d, d = 3 * a + F / 2 := ⟨_, rfl⟩
  have d0 : 0 ≤ d := by linarith
  let b (n : Z3) : ℝ := a * (nr n ^ 2 - n k) + d * ((R + 1) * (n k - 1 / 2) - n k * (n k - 1))
  have bL n : Lp b n = F := by
    simp only [Lp, b, Fin.sum_univ_three, nr_pe, nr_me, hd]
    fin_cases k <;> simp [ee] <;> ring
  have := mp0 ((ball R).filter fun n => 1 ≤ n k) (fun n => b n - (u n - u (σ n))) ?_ ?_ (ee k)
    (mem_filter.2 ⟨by simp; linarith, by simp [ee]⟩)
  --> this : 0 ≤ b (ee k) - (u (ee k) - u (σ (ee k)))
  · have e1 : σ (ee k) = 0 := by ext i; /-> i : Fin 3  ⊢ σ (ee k) i = 0 i -/ simp [σ, ee]
    have e2 : ee k k = 1 := by simp [ee]
    have e3 : 1.6 * (a * R ^ 2) / R = 1.6 * a * R := by field_simp
    simp only [e1, b, e2, nr_ee, hd, Int.cast_one] at this
    --> this : 0 ≤ a * (1 ^ 2 - 1) + (3 * a + F / 2) * ((R + 1) * (1 - 1 / 2) - 1 * (1 - 1)) - (u (ee k) - u 0)
    rw [e3]; /-> ⊢ u (ee k) - u 0 ≤ 1.6 * a * R + 0.3 * F * R -/ nlinarith
  --> ⊢ ∀ n ∈ {n ∈ ball R | 1 ≤ n k}, 0 ≤ Lp (fun n => b n - (u n - u (σ n))) n
  · intro n hn
    --> n : Z3;  hn : n ∈ {n ∈ ball R | 1 ≤ n k}
    simp only [mem_filter, mem_ball] at hn
    --> hn : nr n ≤ R ∧ 1 ≤ n k
    simp only [Lp_sub, bL, σL]
    --> ⊢ 0 ≤ F - (Lp u n - Lp u (σ n))
    linarith [(h n (σ n) (by linarith) (by linarith [σle n (by exact_mod_cast hn.2)])).2]
  --> ⊢ ∀ n ∈ {n ∈ ball R | 1 ≤ n k}, b n - (u n - u (σ n)) < 0 → ∀ m ∉ {n ∈ ball R | 1 ≤ n k}, Adj n m → 0 ≤ b m - (u m - u (σ m))
  · intro n hn neg m hm adj
    --> n : Z3;  hn : n ∈ {n ∈ ball R | 1 ≤ n k};  neg : b n - (u n - u (σ n)) < 0;  m : Z3
    --> hm : m ∉ {n ∈ ball R | 1 ≤ n k};  adj : Adj n m
    simp only [mem_filter, mem_ball] at hn hm
    --> hn : nr n ≤ R ∧ 1 ≤ n k;  hm : ¬(nr m ≤ R ∧ 1 ≤ m k)
    have h1 : nr m ≤ R + 1 := by have := adj.le 0; simp at this; /-> this : nr m ≤ nr n + 1 -/ linarith
    by_cases hk : 1 ≤ m k
    --> hk : 1 ≤ m k
    · have h2 : R < nr m := by by_contra! h; /-> h : nr m ≤ R  ⊢ False -/ exact hm ⟨h, hk⟩
      have hk' : (1 : ℝ) ≤ m k := by exact_mod_cast hk
      have h3 := (h m (σ m) h1 (by linarith [σle m hk'])).1
      --> h3 : u m - u (σ m) ≤ a * R ^ 2
      have h4 := (le_abs_self _).trans (coord_le m k)
      --> h4 : ↑(m k) ≤ nr m
      have h5 : 0 ≤ d * ((R + 1 - m k) * (m k - 1 / 2)) :=
        mul_nonneg d0 (mul_nonneg (by linarith) (by linarith))
      have h6 : a * R ^ 2 ≤ a * nr m ^ 2 := by gcongr
      have h7 : 0 ≤ (d / 2 - a) * m k := mul_nonneg (by linarith) (by linarith)
      simp only [b]; /-> ⊢ 0 ≤ a * (nr m ^ 2 - ↑(m k)) + d * ((R + 1) * (↑(m k) - 1 / 2) - ↑(m k) * (↑(m k) - 1)) - (u m - u (σ m)) -/ linarith
    --> hk : ¬1 ≤ m k
    · have : n k = 1 ∧ m = n - ee k := by
        obtain ⟨j, rfl | rfl⟩ := adj <;> by_cases hj : k = j <;>
          simp [ee, hj] at hk <;> (try subst hj) <;> first | omega | exact ⟨by omega, rfl⟩
      obtain ⟨h2, rfl⟩ := this
      --> h2 : n k = 1;  adj : Adj n (n - ee k);  hm : ¬(nr (n - ee k) ≤ R ∧ 1 ≤ (n - ee k) k)
      --> h1 : nr (n - ee k) ≤ R + 1;  hk : ¬1 ≤ (n - ee k) k
      --> ⊢ 0 ≤ b (n - ee k) - (u (n - ee k) - u (σ (n - ee k)))
      have e1 : σ n = n - ee k := by ext i; /-> i : Fin 3  ⊢ σ n i = (n - ee k) i -/ simp [σ, h2, sub_eq_add_neg]
      have e3 : (n - ee k) k = 0 := by simp [h2, ee]
      have e2 : σ (n - ee k) = n := by simp only [σ, e3]; /-> ⊢ n - ee k + (1 - 2 * 0) • ee k = n -/ simp
      have e4 := nr_me n k
      --> e4 : nr (n - ee k) ^ 2 = nr n ^ 2 - 2 * ↑(n k) + 1
      simp only [b, e1, e2, e3, h2] at neg e4 ⊢
      --> neg : a * (nr n ^ 2 - ↑1) + d * ((R + 1) * (↑1 - 1 / 2) - ↑1 * (↑1 - 1)) - (u n - u (n - ee k)) < 0
      --> e4 : nr (n - ee k) ^ 2 = nr n ^ 2 - 2 * ↑1 + 1
      --> ⊢ 0 ≤ a * (nr (n - ee k) ^ 2 - ↑0) + d * ((R + 1) * (↑0 - 1 / 2) - ↑0 * (↑0 - 1)) - (u (n - ee k) - u n)
      push_cast at neg e4 ⊢
      --> neg : a * (nr n ^ 2 - 1) + d * ((R + 1) * (1 - 1 / 2) - 1 * (1 - 1)) - (u n - u (n - ee k)) < 0
      --> e4 : nr (n - ee k) ^ 2 = nr n ^ 2 - 2 * 1 + 1
      --> ⊢ 0 ≤ a * (nr (n - ee k) ^ 2 - 0) + d * ((R + 1) * (0 - 1 / 2) - 0 * (0 - 1)) - (u (n - ee k) - u n)
      nlinarith [mul_nonneg ha (sq_nonneg (nr (n - ee k)))]

lemma brandt (u : Z3 → ℝ) (x k) {R M F a b : ℝ} (hR : 20 ≤ R)
    (h : ∀ n, nr (n - x) ≤ R + 1 → a ≤ u n ∧ u n ≤ a + M ∧ b ≤ Lp u n ∧ Lp u n ≤ b + F) :
    |u (x + ee k) - u x| ≤ 1.6 * M / R + 0.3 * F * R := by
  have h' n (hn : nr n ≤ R + 1) := h (x + n) (by simpa)
  --> h' : ∀ (n : Z3), nr n ≤ R + 1 → a ≤ u (x + n) ∧ u (x + n) ≤ a + M ∧ b ≤ Lp u (x + n) ∧ Lp u (x + n) ≤ b + F
  have h1 := brandt0 (fun n => u (x + n)) k (M := M) (F := F) hR fun n m hn hm => by
    --> n m : Z3;  hn : nr n ≤ R + 1;  hm : nr m ≤ R + 1
    --> ⊢ u (x + n) - u (x + m) ≤ M ∧ Lp (fun n => u (x + n)) n - Lp (fun n => u (x + n)) m ≤ F
    have := h' n hn; have := h' m hm; simp only [Lp_shift']; /-> this✝ : a ≤ u (x + n) ∧ u (x + n) ≤ a + M ∧ b ≤ Lp u (x + n) ∧ Lp u (x + n) ≤ b + F;  this : a ≤ u (x + m) ∧ u (x + m) ≤ a + M ∧ b ≤ Lp u (x + m) ∧ Lp u (x + m) ≤ b + F  ⊢ u (x + n) - u (x + m) ≤ M ∧ Lp u (x + n) - Lp u (x + m) ≤ F -/ constructor <;> linarith
  --> h1 : u (x + ee k) - u (x + 0) ≤ 1.6 * M / R + 0.3 * F * R
  have h2 := brandt0 (fun n => -1 * u (x + n)) k (M := M) (F := F) hR fun n m hn hm => by
    --> n m : Z3;  hn : nr n ≤ R + 1;  hm : nr m ≤ R + 1
    --> ⊢ -1 * u (x + n) - -1 * u (x + m) ≤ M ∧ Lp (fun n => -1 * u (x + n)) n - Lp (fun n => -1 * u (x + n)) m ≤ F
    have := h' n hn; have := h' m hm; simp only [Lp_mul, Lp_shift']; /-> this✝ : a ≤ u (x + n) ∧ u (x + n) ≤ a + M ∧ b ≤ Lp u (x + n) ∧ Lp u (x + n) ≤ b + F;  this : a ≤ u (x + m) ∧ u (x + m) ≤ a + M ∧ b ≤ Lp u (x + m) ∧ Lp u (x + m) ≤ b + F  ⊢ -1 * u (x + n) - -1 * u (x + m) ≤ M ∧ -1 * Lp u (x + n) - -1 * Lp u (x + m) ≤ F -/ constructor <;> linarith
  --> h2 : -1 * u (x + ee k) - -1 * u (x + 0) ≤ 1.6 * M / R + 0.3 * F * R
  simp only [add_zero] at h1 h2
  --> h1 : u (x + ee k) - u x ≤ 1.6 * M / R + 0.3 * F * R
  --> h2 : -1 * u (x + ee k) - -1 * u x ≤ 1.6 * M / R + 0.3 * F * R
  rw [abs_le]; /-> ⊢ -(1.6 * M / R + 0.3 * F * R) ≤ u (x + ee k) - u x ∧ u (x + ee k) - u x ≤ 1.6 * M / R + 0.3 * F * R -/ constructor <;> linarith

/-- The central difference gradient. -/
def grad (u : Z3 → ℝ) (x : Z3) : Space := WithLp.toLp 2 fun k => (u (x + ee k) - u (x - ee k)) / 2
@[simp] lemma grad_apply (u x k) : grad u x k = (u (x + ee k) - u (x - ee k)) / 2 := rfl

lemma brandt_grad (u : Z3 → ℝ) (x) {R M F a b : ℝ} (hR : 20 ≤ R)
    (h : ∀ n, nr (n - x) ≤ R + 2 → a ≤ u n ∧ u n ≤ a + M ∧ b ≤ Lp u n ∧ Lp u n ≤ b + F) :
    ‖grad u x‖ ≤ 7 / 4 * (1.6 * M / R + 0.3 * F * R) := by
  refine norm_le3 fun k => ?_
  --> k : Fin 3  ⊢ |(grad u x).ofLp k| ≤ 1.6 * M / R + 0.3 * F * R
  have h1 := brandt u x k hR fun n hn => h n (by linarith)
  --> h1 : |u (x + ee k) - u x| ≤ 1.6 * M / R + 0.3 * F * R
  have h2 := brandt u (x - ee k) k hR fun n hn => h n (by
    --> n : Z3;  hn : nr (n - (x - ee k)) ≤ R + 1  ⊢ nr (n - x) ≤ R + 2
    have := nr_tri n (x - ee k) x; simp at this; /-> this : nr (n - x) ≤ nr (n - (x - ee k)) + 1 -/ linarith)
  --> h2 : |u (x - ee k + ee k) - u (x - ee k)| ≤ 1.6 * M / R + 0.3 * F * R
  simp only [sub_add_cancel, abs_le, grad_apply] at *
  --> h1 : -(1.6 * M / R + 0.3 * F * R) ≤ u (x + ee k) - u x ∧ u (x + ee k) - u x ≤ 1.6 * M / R + 0.3 * F * R
  --> h2 : -(1.6 * M / R + 0.3 * F * R) ≤ u x - u (x - ee k) ∧ u x - u (x - ee k) ≤ 1.6 * M / R + 0.3 * F * R
  --> ⊢ -(1.6 * M / R + 0.3 * F * R) ≤ (u (x + ee k) - u (x - ee k)) / 2 ∧ (u (x + ee k) - u (x - ee k)) / 2 ≤ 1.6 * M / R + 0.3 * F * R
  constructor <;> linarith

lemma lipschitz (u : Z3 → ℝ) (x : Z3) {R K : ℝ}
    (h : ∀ n k, nr n ≤ R → |u (x + n + ee k) - u (x + n)| ≤ K) (m) (hm : nr m ≤ R) :
    |u (x + m) - u x| ≤ 3 * R * K := by
  have K0 : 0 ≤ K := (abs_nonneg _).trans (h m 0 hm)
  have key (N : ℕ) : ∀ m, nr m ≤ R → ∑ k, (m k).natAbs = N → |u (x + m) - u x| ≤ N * K := by
    induction N with
    | zero =>
      --> ⊢ ∀ (m : Z3), nr m ≤ R → ∑ k, (m k).natAbs = 0 → |u (x + m) - u x| ≤ ↑0 * K
      intro m _ h0
      --> hm : nr m✝ ≤ R;  h0 : ∑ k, (m k).natAbs = 0
      have : m = 0 := by ext k; /-> k : Fin 3  ⊢ m k = 0 k -/ simpa using sum_eq_zero_iff.1 h0 k
      simp [this]
    | succ N ih =>
      --> ih : ∀ (m : Z3), nr m ≤ R → ∑ k, (m k).natAbs = N → |u (x + m) - u x| ≤ ↑N * K
      --> ⊢ ∀ (m : Z3), nr m ≤ R → ∑ k, (m k).natAbs = N + 1 → |u (x + m) - u x| ≤ ↑(N + 1) * K
      intro m hm hN
      --> hm✝ : nr m✝ ≤ R;  hN : ∑ k, (m k).natAbs = N + 1
      obtain ⟨k, hk⟩ : ∃ k, m k ≠ 0 := by by_contra! h; /-> h : ∀ (k : Fin 3), m k = 0  ⊢ False -/ simp [h] at hN
      rw [Fin.sum_univ_three] at hN
      --> hN : (m 0).natAbs + (m 1).natAbs + (m 2).natAbs = N + 1
      rcases (by omega : m k ≤ -1 ∨ 1 ≤ m k) with hk | hk
      --> hk : m k ≤ -1
      · have hk' : (m k : ℝ) ≤ -1 := by exact_mod_cast hk
        have h1 : nr (m + ee k) ≤ R :=
          (abs_le_of_sq_le_sq' (by linarith [nr_pe m k]) (nr_nonneg m)).2.trans hm
        have h2 := ih _ h1 (by fin_cases k <;> simp [Fin.sum_univ_three, ee] at hk ⊢ <;> omega)
        --> h2 : |u (x + (m + ee k)) - u x| ≤ ↑N * K
        have h3 := h m k hm
        --> h3 : |u (x + m + ee k) - u (x + m)| ≤ K
        rw [add_assoc] at h3; rw [abs_le] at *; push_cast; /-> h2 : -(↑N * K) ≤ u (x + (m + ee k)) - u x ∧ u (x + (m + ee k)) - u x ≤ ↑N * K;  h3 : -K ≤ u (x + (m + ee k)) - u (x + m) ∧ u (x + (m + ee k)) - u (x + m) ≤ K  ⊢ -((↑N + 1) * K) ≤ u (x + m) - u x ∧ u (x + m) - u x ≤ (↑N + 1) * K -/ constructor <;> linarith
      --> hk : 1 ≤ m k
      · have hk' : (1 : ℝ) ≤ m k := by exact_mod_cast hk
        have h1 : nr (m - ee k) ≤ R :=
          (abs_le_of_sq_le_sq' (by linarith [nr_me m k]) (nr_nonneg m)).2.trans hm
        have h2 := ih _ h1 (by fin_cases k <;> simp [Fin.sum_univ_three, ee] at hk ⊢ <;> omega)
        --> h2 : |u (x + (m - ee k)) - u x| ≤ ↑N * K
        have h3 := h _ k h1
        --> h3 : |u (x + (m - ee k) + ee k) - u (x + (m - ee k))| ≤ K
        rw [add_assoc, sub_add_cancel] at h3; rw [abs_le] at *; push_cast; /-> h2 : -(↑N * K) ≤ u (x + (m - ee k)) - u x ∧ u (x + (m - ee k)) - u x ≤ ↑N * K;  h3 : -K ≤ u (x + m) - u (x + (m - ee k)) ∧ u (x + m) - u (x + (m - ee k)) ≤ K  ⊢ -((↑N + 1) * K) ≤ u (x + m) - u x ∧ u (x + m) - u x ≤ (↑N + 1) * K -/ constructor <;> linarith
  refine (key _ m hm rfl).trans (mul_le_mul_of_nonneg_right ?_ K0)
  --> ⊢ ↑(∑ k, (m k).natAbs) ≤ 3 * R
  simp only [Fin.sum_univ_three, Nat.cast_add, Nat.cast_natAbs, Int.cast_abs]
  --> ⊢ |↑(m 0)| + |↑(m 1)| + |↑(m 2)| ≤ 3 * R
  linarith [coord_le m 0, coord_le m 1, coord_le m 2]

/-! ## Radial functions and Riemann sums on a fine lattice -/

lemma ev_pos : ∀ᶠ ε : ℝ in 𝓝[>] 0, 0 < ε := self_mem_nhdsWithin
lemma ev_small (C : ℝ) {η : ℝ} (h : 0 < η) : ∀ᶠ ε : ℝ in 𝓝[>] 0, ε * C < η := by
  refine nhdsWithin_le_nhds (Tendsto.eventually_lt_const (v := 0 * C) (by simpa) ?_)
  --> ⊢ Tendsto (fun x => x * C) (𝓝 0) (𝓝 (0 * C))
  exact (continuous_id.mul continuous_const).tendsto 0

lemma taylor2 {F F1 F2 : ℝ → ℝ} (h1 : ∀ t, HasDerivAt F (F1 t) t) (h2 : ∀ t, HasDerivAt F1 (F2 t) t)
    (h3 : Continuous F2) (R : ℝ) {η : ℝ} (hη : 0 < η) : ∃ d0 > 0, ∀ t ∈ Set.Icc 0 R, ∀ d, |d| < d0 →
    |F (t + d) - F t - F1 t * d - F2 t * d ^ 2 / 2| ≤ η * d ^ 2 := by
  obtain ⟨δ, hδ, H⟩ := Metric.uniformContinuousOn_iff.1
    ((isCompact_Icc (a := -1) (b := R + 1)).uniformContinuousOn_of_continuous h3.continuousOn) η hη
  --> δ : ℝ;  hδ : δ > 0
  --> H : ∀ x ∈ Set.Icc (-1) (R + 1), ∀ y ∈ Set.Icc (-1) (R + 1), dist x y < δ → dist (F2 x) (F2 y) < η
  refine ⟨min δ 1, by positivity, fun t ht d hd => ?_⟩
  --> t : ℝ;  ht : t ∈ Set.Icc 0 R;  d : ℝ;  hd : |d| < min δ 1
  obtain ⟨hd1, hd2⟩ := lt_min_iff.1 hd
  --> hd1 : |d| < δ;  hd2 : |d| < 1
  have mv {f f' : ℝ → ℝ} {C : ℝ} (h : ∀ x, HasDerivAt f (f' x) x) (hb : ∀ x, |x| ≤ |d| → |f' x| ≤ C)
      (x) (hx : |x| ≤ |d|) : |f x - f 0| ≤ C * |x| := by
    simpa using (convex_closedBall (0 : ℝ) |d|).norm_image_sub_le_of_norm_hasDerivWithin_le
      (fun x _ => (h x).hasDerivWithinAt) (C := C) (by simpa using hb) (x := 0) (y := x) (by simp)
      (by simpa)
  have a1 := mv (f := fun x => F1 (t + x) - F2 t * x) (f' := fun x => F2 (t + x) - F2 t * 1) (C := η)
    (fun x => ((h2 _).comp_const_add t x).sub ((hasDerivAt_id x).const_mul _)) fun x hx => by
      --> x : ℝ;  hx : |x| ≤ |d|  ⊢ |F2 (t + x) - F2 t * 1| ≤ η
      have := abs_le.1 hx
      --> this : -|d| ≤ x ∧ x ≤ |d|
      rw [mul_one]
      --> ⊢ |F2 (t + x) - F2 t| ≤ η
      exact (H (t + x) ⟨by linarith [ht.1], by linarith [ht.2]⟩ t ⟨by linarith [ht.1], by linarith [ht.2]⟩
        (by simp; linarith)).le
  --> a1 : ∀ (x : ℝ), |x| ≤ |d| → |F1 (t + x) - F2 t * x - (F1 (t + 0) - F2 t * 0)| ≤ η * |x|
  have a2 := mv (f := fun x => F (t + x) - F1 t * x - F2 t / 2 * x ^ 2) (C := η * |d|)
    (fun x => (((h1 _).comp_const_add t x).sub ((hasDerivAt_id x).const_mul _)).sub
      ((hasDerivAt_pow 2 x).const_mul _)) (fun x hx => by
      --> x : ℝ;  hx : |x| ≤ |d|  ⊢ |F1 (t + x) - F1 t * 1 - F2 t / 2 * (↑2 * x ^ (2 - 1))| ≤ η * |d|
      refine le_trans (le_of_eq ?_) ((a1 x hx).trans (by gcongr))
      --> ⊢ |F1 (t + x) - F1 t * 1 - F2 t / 2 * (↑2 * x ^ (2 - 1))| = |F1 (t + x) - F2 t * x - (F1 (t + 0) - F2 t * 0)|
      congr 1; simp; ring) d le_rfl
  --> a2 : |F (t + d) - F1 t * d - F2 t / 2 * d ^ 2 - (F (t + 0) - F1 t * 0 - F2 t / 2 * 0 ^ 2)| ≤ η * |d| * |d|
  rw [mul_assoc, abs_mul_abs_self, ← sq] at a2
  --> a2 : |F (t + d) - F1 t * d - F2 t / 2 * d ^ 2 - (F (t + 0) - F1 t * 0 - F2 t / 2 * 0 ^ 2)| ≤ η * d ^ 2
  convert a2 using 2; simp; /-> ⊢ F (t + d) - F t - F1 t * d - F2 t * d ^ 2 / 2 = F (t + d) - F1 t * d - F2 t / 2 * d ^ 2 - F t -/ ring

lemma Lp_radial {F F1 F2 : ℝ → ℝ} (h1 : ∀ t, HasDerivAt F (F1 t) t) (h2 : ∀ t, HasDerivAt F1 (F2 t) t)
    (h3 : Continuous F2) (R : ℝ) {η : ℝ} (hη : 0 < η) : ∀ᶠ ε in 𝓝[>] 0, ∀ n, ε * nr n ≤ R →
    |Lp (fun n => F ((ε * nr n) ^ 2)) n +
      ε ^ 2 * (6 * F1 ((ε * nr n) ^ 2) + 4 * (ε * nr n) ^ 2 * F2 ((ε * nr n) ^ 2))| ≤ η * ε ^ 2 := by
  obtain ⟨a, ha, ha'⟩ := exists_pos_mul_lt (half_pos hη) (6 + 8 * R ^ 2)
  --> a : ℝ;  ha : 0 < a;  ha' : (6 + 8 * R ^ 2) * a < η / 2
  obtain ⟨d0, hd0, H⟩ := taylor2 h1 h2 h3 (R ^ 2) ha
  --> d0 : ℝ;  hd0 : d0 > 0
  --> H : ∀ t ∈ Set.Icc 0 (R ^ 2), ∀ (d : ℝ), |d| < d0 → |F (t + d) - F t - F1 t * d - F2 t * d ^ 2 / 2| ≤ a * d ^ 2
  obtain ⟨M, hM⟩ := (isCompact_Icc (a := 0) (b := R ^ 2)).exists_bound_of_continuousOn h3.continuousOn
  --> M : ℝ;  hM : ∀ x ∈ Set.Icc 0 (R ^ 2), ‖F2 x‖ ≤ M
  filter_upwards [ev_pos, ev_small 1 one_pos, ev_small (2 * R + 1) hd0, ev_small (6 * M) hη]
    with ε e0 e1 e2 e3 n hn
  --> ε : ℝ;  e0 : 0 < ε;  e1 : ε * 1 < 1;  e2 : ε * (2 * R + 1) < d0;  e3 : ε * (6 * M) < η;  n : Z3
  --> hn : ε * nr n ≤ R
  have n0 := nr_nonneg n
  --> n0 : 0 ≤ nr n
  have ht : (ε * nr n) ^ 2 ∈ Set.Icc 0 (R ^ 2) := ⟨by positivity, by gcongr⟩
  have key (c : ℝ) (hc : |c| ≤ nr n) := abs_le.1 (H _ ht (ε ^ 2 * (2 * c + 1)) (by
    --> c : ℝ;  hc : |c| ≤ nr n  ⊢ |ε ^ 2 * (2 * c + 1)| < d0
    have : |ε * c| ≤ R := by rw [abs_mul, abs_of_pos e0]; /-> ⊢ ε * |c| ≤ R -/ exact le_trans (by gcongr) hn
    rw [abs_le] at this; rw [abs_lt]; /-> this : -R ≤ ε * c ∧ ε * c ≤ R  ⊢ -d0 < ε ^ 2 * (2 * c + 1) ∧ ε ^ 2 * (2 * c + 1) < d0 -/ constructor <;> nlinarith))
  --> key : ∀ (c : ℝ), |c| ≤ nr n → -(a * (ε ^ 2 * (2 * c + 1)) ^ 2) ≤ F ((ε * nr n) ^ 2 + ε ^ 2 * (2 * c + 1)) - F ((ε * nr n) ^ 2) - F1 ((ε * nr n) ^ 2) * (ε ^ 2 * (2 * c + 1)) - F2 ((ε * nr n) ^ 2) * (ε ^ 2 * (2 * c + 1)) ^ 2 / 2 ∧ F ((ε * nr n) ^ 2 + ε ^ 2 * (2 * c + 1)) - F ((ε * nr n) ^ 2) - F1 ((ε * nr n) ^ 2) * (ε ^ 2 * (2 * c + 1)) - F2 ((ε * nr n) ^ 2) * (ε ^ 2 * (2 * c + 1)) ^ 2 / 2 ≤ a * (ε ^ 2 * (2 * c + 1)) ^ 2
  have p k := key (n k) (coord_le n k)
  have q k := key (-n k) (by simpa using coord_le n k)
  have p' k : (ε * nr (n + ee k)) ^ 2 = (ε * nr n) ^ 2 + ε ^ 2 * (2 * n k + 1) := by
    rw [mul_pow, nr_pe]; /-> ⊢ ε ^ 2 * (nr n ^ 2 + 2 * ↑(n k) + 1) = (ε * nr n) ^ 2 + ε ^ 2 * (2 * ↑(n k) + 1) -/ ring
  have q' k : (ε * nr (n - ee k)) ^ 2 = (ε * nr n) ^ 2 + ε ^ 2 * (2 * -n k + 1) := by
    rw [mul_pow, nr_me]; /-> ⊢ ε ^ 2 * (nr n ^ 2 - 2 * ↑(n k) + 1) = (ε * nr n) ^ 2 + ε ^ 2 * (2 * -↑(n k) + 1) -/ ring
  have b1 := abs_le.1 (hM _ ht)
  --> b1 : -M ≤ F2 ((ε * nr n) ^ 2) ∧ F2 ((ε * nr n) ^ 2) ≤ M
  have ee1 : ε ^ 2 ≤ ε := by nlinarith
  have b2 : |ε ^ 2 * (6 * F2 ((ε * nr n) ^ 2))| ≤ η := by
    rw [abs_le]; /-> ⊢ -η ≤ ε ^ 2 * (6 * F2 ((ε * nr n) ^ 2)) ∧ ε ^ 2 * (6 * F2 ((ε * nr n) ^ 2)) ≤ η -/ constructor <;> nlinarith [sq_nonneg ε]
  have b3 : (6 * ε ^ 2 + 8 * (ε * nr n) ^ 2) * a ≤ η / 2 :=
    le_trans (mul_le_mul_of_nonneg_right (by linarith [ht.2]) ha.le) ha'.le
  have b4 := mul_le_mul_of_nonneg_right b3 (sq_nonneg ε)
  --> b4 : (6 * ε ^ 2 + 8 * (ε * nr n) ^ 2) * a * ε ^ 2 ≤ η / 2 * ε ^ 2
  have b5 := mul_le_mul_of_nonneg_right (abs_le.1 b2).1 (sq_nonneg ε)
  --> b5 : -η * ε ^ 2 ≤ ε ^ 2 * (6 * F2 ((ε * nr n) ^ 2)) * ε ^ 2
  have b6 := mul_le_mul_of_nonneg_right (abs_le.1 b2).2 (sq_nonneg ε)
  --> b6 : ε ^ 2 * (6 * F2 ((ε * nr n) ^ 2)) * ε ^ 2 ≤ η * ε ^ 2
  simp only [Lp, Fin.sum_univ_three, p', q']
  --> ⊢ |2 * F ((ε * nr n) ^ 2) - F ((ε * nr n) ^ 2 + ε ^ 2 * (2 * ↑(n 0) + 1)) - F ((ε * nr n) ^ 2 + ε ^ 2 * (2 * -↑(n 0) + 1)) + (2 * F ((ε * nr n) ^ 2) - F ((ε * nr n) ^ 2 + ε ^ 2 * (2 * ↑(n 1) + 1)) - F ((ε * nr n) ^ 2 + ε ^ 2 * (2 * -↑(n 1) + 1))) + (2 * F ((ε * nr n) ^ 2) - F ((ε * nr n) ^ 2 + ε ^ 2 * (2 * ↑(n 2) + 1)) - F ((ε * nr n) ^ 2 + ε ^ 2 * (2 * -↑(n 2) + 1))) + …| ≤ η * ε ^ 2
  generalize F1 ((ε * nr n) ^ 2) = f1 at *
  --> f1 : ℝ
  --> key : ∀ (c : ℝ), |c| ≤ nr n → -(a * (ε ^ 2 * (2 * c + 1)) ^ 2) ≤ … - f1 * (ε ^ 2 * (2 * c + 1)) - … ∧ … - f1 * (ε ^ 2 * (2 * c + 1)) - … ≤ a * (ε ^ 2 * (2 * c + 1)) ^ 2
  --> p : ∀ (k : Fin 3), -(a * (ε ^ 2 * (2 * ↑(n k) + 1)) ^ 2) ≤ F ((ε * nr n) ^ 2 + ε ^ 2 * (2 * ↑(n k) + 1)) - F ((ε * nr n) ^ 2) - f1 * (ε ^ 2 * (2 * ↑(n k) + 1)) - F2 ((ε * nr n) ^ 2) * (ε ^ 2 * (2 * ↑(n k) + 1)) ^ 2 / 2 ∧ F ((ε * nr n) ^ 2 + ε ^ 2 * (2 * ↑(n k) + 1)) - F ((ε * nr n) ^ 2) - f1 * (ε ^ 2 * (2 * ↑(n k) + 1)) - F2 ((ε * nr n) ^ 2) * (ε ^ 2 * (2 * ↑(n k) + 1)) ^ 2 / 2 ≤ a * (ε ^ 2 * (2 * ↑(n k) + 1)) ^ 2
  --> ⊢ |… + ε ^ 2 * (6 * f1 + …)| ≤ η * ε ^ 2
  generalize F2 ((ε * nr n) ^ 2) = f2 at *
  --> f2 : ℝ;  b1 : -M ≤ f2 ∧ f2 ≤ M;  b2 : |ε ^ 2 * (6 * f2)| ≤ η
  --> b5 : -η * ε ^ 2 ≤ ε ^ 2 * (6 * f2) * ε ^ 2;  b6 : ε ^ 2 * (6 * f2) * ε ^ 2 ≤ η * ε ^ 2
  --> key : ∀ (c : ℝ), |c| ≤ nr n → -(a * (ε ^ 2 * (2 * c + 1)) ^ 2) ≤ … - f2 * (ε ^ 2 * (2 * c + 1)) ^ 2 / 2 ∧ … - f2 * (ε ^ 2 * (2 * c + 1)) ^ 2 / 2 ≤ a * (ε ^ 2 * (2 * c + 1)) ^ 2
  --> p : ∀ (k : Fin 3), … ≤ … - f2 * (ε ^ 2 * (2 * ↑(n k) + 1)) ^ 2 / 2 ∧ … - f2 * (ε ^ 2 * (2 * ↑(n k) + 1)) ^ 2 / 2 ≤ a * (ε ^ 2 * (2 * ↑(n k) + 1)) ^ 2
  --> q : ∀ (k : Fin 3), -(a * (ε ^ 2 * (2 * -↑(n k) + 1)) ^ 2) ≤ F ((ε * nr n) ^ 2 + ε ^ 2 * (2 * -↑(n k) + 1)) - F ((ε * nr n) ^ 2) - f1 * (ε ^ 2 * (2 * -↑(n k) + 1)) - f2 * (ε ^ 2 * (2 * -↑(n k) + 1)) ^ 2 / 2 ∧ F ((ε * nr n) ^ 2 + ε ^ 2 * (2 * -↑(n k) + 1)) - F ((ε * nr n) ^ 2) - f1 * (ε ^ 2 * (2 * -↑(n k) + 1)) - f2 * (ε ^ 2 * (2 * -↑(n k) + 1)) ^ 2 / 2 ≤ a * (ε ^ 2 * (2 * -↑(n k) + 1)) ^ 2
  --> ⊢ |… + ε ^ 2 * (6 * f1 + 4 * (ε * nr n) ^ 2 * f2)| ≤ η * ε ^ 2
  have tt : (ε * nr n) ^ 2 = ε ^ 2 * ((n 0 : ℝ) ^ 2 + (n 1 : ℝ) ^ 2 + (n 2 : ℝ) ^ 2) := by
    rw [mul_pow, nr_sq]
  generalize (ε * nr n) ^ 2 = t at *
  --> t : ℝ;  ht : t ∈ Set.Icc 0 (R ^ 2)
  --> p' : ∀ (k : Fin 3), (ε * nr (n + ee k)) ^ 2 = t + ε ^ 2 * (2 * ↑(n k) + 1)
  --> q' : ∀ (k : Fin 3), (ε * nr (n - ee k)) ^ 2 = t + ε ^ 2 * (2 * -↑(n k) + 1)
  --> b3 : (6 * ε ^ 2 + 8 * t) * a ≤ η / 2;  b4 : (6 * ε ^ 2 + 8 * t) * a * ε ^ 2 ≤ η / 2 * ε ^ 2
  --> key : ∀ (c : ℝ), |c| ≤ nr n → -(a * (ε ^ 2 * (2 * c + 1)) ^ 2) ≤ F (t + ε ^ 2 * (2 * c + 1)) - F t - f1 * (ε ^ 2 * (2 * c + 1)) - f2 * (ε ^ 2 * (2 * c + 1)) ^ 2 / 2 ∧ F (t + ε ^ 2 * (2 * c + 1)) - F t - f1 * (ε ^ 2 * (2 * c + 1)) - f2 * (ε ^ 2 * (2 * c + 1)) ^ 2 / 2 ≤ a * (ε ^ 2 * (2 * c + 1)) ^ 2
  --> p : ∀ (k : Fin 3), … ≤ F (t + ε ^ 2 * (2 * ↑(n k) + 1)) - F t - f1 * (ε ^ 2 * (2 * ↑(n k) + 1)) - … ∧ F (t + ε ^ 2 * (2 * ↑(n k) + 1)) - F t - f1 * (ε ^ 2 * (2 * ↑(n k) + 1)) - … ≤ a * (ε ^ 2 * (2 * ↑(n k) + 1)) ^ 2
  --> q : ∀ (k : Fin 3), … ≤ F (t + ε ^ 2 * (2 * -↑(n k) + 1)) - F t - f1 * (ε ^ 2 * (2 * -↑(n k) + 1)) - … ∧ F (t + ε ^ 2 * (2 * -↑(n k) + 1)) - F t - f1 * (ε ^ 2 * (2 * -↑(n k) + 1)) - … ≤ a * (ε ^ 2 * (2 * -↑(n k) + 1)) ^ 2
  --> tt : t = ε ^ 2 * (↑(n 0) ^ 2 + ↑(n 1) ^ 2 + ↑(n 2) ^ 2)
  --> ⊢ |2 * F t - F (t + ε ^ 2 * (2 * ↑(n 0) + 1)) - F (t + ε ^ 2 * (2 * -↑(n 0) + 1)) + (2 * F t - F (t + ε ^ 2 * (2 * ↑(n 1) + 1)) - F (t + ε ^ 2 * (2 * -↑(n 1) + 1))) + (2 * F t - F (t + ε ^ 2 * (2 * ↑(n 2) + 1)) - F (t + ε ^ 2 * (2 * -↑(n 2) + 1))) + ε ^ 2 * (6 * f1 + 4 * t * f2)| ≤ η * ε ^ 2
  rw [abs_le]; constructor
  --> ⊢ -(η * ε ^ 2) ≤ …
  · linear_combination (p 0).2 + (p 1).2 + (p 2).2 + (q 0).2 + (q 1).2 + (q 2).2 + b4 + (1 / 2) * b6 - ε ^ 2 * (4 * f2 + 8 * a) * tt
  --> ⊢ … ≤ η * ε ^ 2
  · linear_combination (p 0).1 + (p 1).1 + (p 2).1 + (q 0).1 + (q 1).1 + (q 2).1 + b4 + (1 / 2) * b5 + ε ^ 2 * (4 * f2 - 8 * a) * tt

def mom (A : ℝ → ℝ) (k : ℕ) (s : ℝ) : ℝ := ∫ r in 0..s, A r * r ^ k
/-- The radial solution of `Δ w = A`. -/
def pot (A : ℝ → ℝ) (s : ℝ) : ℝ := mom A 1 s - mom A 2 s / s

lemma mom_zero {A : ℝ → ℝ} {a s : ℝ} (ha : 0 ≤ a) (h0 : ∀ r ≤ a, A r = 0) (k) (hs : s ≤ a) : mom A k s = 0 := by
  rw [mom, intervalIntegral.integral_congr (g := fun _ => 0)]
  --> ⊢ ∫ (x : ℝ) in 0..s, 0 = 0
  · simp
  --> ⊢ Set.EqOn (fun r => A r * r ^ k) (fun x => 0) (Set.uIcc 0 s)
  · intro r hr; /-> r : ℝ;  hr : r ∈ Set.uIcc 0 s  ⊢ (fun r => A r * r ^ k) r = (fun x => 0) r -/ simp [h0 r (hr.2.trans (max_le ha hs))]

lemma mom_sub {A : ℝ → ℝ} (hA : Continuous A) (k a b) : mom A k b - mom A k a = ∫ r in a..b, A r * r ^ k :=
  intervalIntegral.integral_interval_sub_left (Continuous.intervalIntegrable (by fun_prop) _ _)
    (Continuous.intervalIntegrable (by fun_prop) _ _)

lemma mom_top {A : ℝ → ℝ} (hA : Continuous A) {b s : ℝ} (h0 : ∀ r, b ≤ r → A r = 0) (k) (hs : b ≤ s) :
    mom A k s = mom A k b := by
  rw [← sub_eq_zero, mom_sub hA, intervalIntegral.integral_congr (g := fun _ => 0)]
  --> ⊢ ∫ (x : ℝ) in b..s, 0 = 0
  · simp
  --> ⊢ Set.EqOn (fun r => A r * r ^ k) (fun x => 0) (Set.uIcc b s)
  · intro r hr; /-> r : ℝ;  hr : r ∈ Set.uIcc b s  ⊢ (fun r => A r * r ^ k) r = (fun x => 0) r -/ simp [h0 r (le_trans (le_min le_rfl hs) hr.1)]

lemma Lp_pot {A : ℝ → ℝ} (hA : Continuous A) {a : ℝ} (ha : 0 < a) (h0 : ∀ r ≤ a, A r = 0) (R : ℝ)
    {η : ℝ} (hη : 0 < η) : ∀ᶠ ε in 𝓝[>] 0, ∀ n, ε * nr n ≤ R →
    |Lp (fun n => pot A (ε * nr n)) n + ε ^ 2 * A (ε * nr n)| ≤ η * ε ^ 2 := by
  have dm k s : HasDerivAt (mom A k) (A s * s ^ k) s :=
    ((show Continuous fun r => A r * r ^ k by fun_prop).integral_hasStrictDerivAt 0 s).hasDerivAt
  have cm k : Continuous (mom A k) := continuous_iff_continuousAt.2 fun s => (dm k s).continuousAt
  have z (t : ℝ) (ht : t ≤ 0) : ∀ᶠ s in 𝓝 t, A √s = 0 ∧ ∀ k, mom A k √s = 0 := by
    filter_upwards [(Real.continuous_sqrt.tendsto t).eventually_lt_const (u := a)
      (by rwa [Real.sqrt_eq_zero_of_nonpos ht])] with s hs
    --> s : ℝ;  hs : √s < a
    exact ⟨h0 _ hs.le, fun k => mom_zero ha.le h0 k hs.le⟩
  have := Lp_radial (F := fun t => pot A √t) (F1 := fun t => mom A 2 √t / (2 * √t ^ 3))
    (F2 := fun t => A √t / (4 * √t ^ 2) - 3 * mom A 2 √t / (4 * √t ^ 5)) ?_ ?_ ?_ R hη
  --> this : ∀ᶠ (ε : ℝ) in 𝓝[>] 0, ∀ (n : Z3), ε * nr n ≤ R → |Lp (fun n => pot A √((ε * nr n) ^ 2)) n + ε ^ 2 * (6 * (mom A 2 √((ε * nr n) ^ 2) / (2 * √((ε * nr n) ^ 2) ^ 3)) + 4 * (ε * nr n) ^ 2 * (A √((ε * nr n) ^ 2) / (4 * √((ε * nr n) ^ 2) ^ 2) - 3 * mom A 2 √((ε * nr n) ^ 2) / (4 * √((ε * nr n) ^ 2) ^ 5)))| ≤ η * ε ^ 2
  · filter_upwards [this, ev_pos] with ε h e0 n hn
    --> ε : ℝ
    --> h : ∀ (n : Z3), ε * nr n ≤ R → |Lp (fun n => pot A √((ε * nr n) ^ 2)) n + ε ^ 2 * (6 * (mom A 2 √((ε * nr n) ^ 2) / (2 * √((ε * nr n) ^ 2) ^ 3)) + 4 * (ε * nr n) ^ 2 * (A √((ε * nr n) ^ 2) / (4 * √((ε * nr n) ^ 2) ^ 2) - 3 * mom A 2 √((ε * nr n) ^ 2) / (4 * √((ε * nr n) ^ 2) ^ 5)))| ≤ η * ε ^ 2
    --> e0 : 0 < ε;  n : Z3;  hn : ε * nr n ≤ R
    have h1 := h n hn
    --> h1 : |Lp (fun n => pot A √((ε * nr n) ^ 2)) n + ε ^ 2 * (6 * (mom A 2 √((ε * nr n) ^ 2) / (2 * √((ε * nr n) ^ 2) ^ 3)) + 4 * (ε * nr n) ^ 2 * (A √((ε * nr n) ^ 2) / (4 * √((ε * nr n) ^ 2) ^ 2) - 3 * mom A 2 √((ε * nr n) ^ 2) / (4 * √((ε * nr n) ^ 2) ^ 5)))| ≤ η * ε ^ 2
    have e n : √((ε * nr n) ^ 2) = ε * nr n := Real.sqrt_sq (mul_nonneg e0.le (nr_nonneg n))
    simp only [e] at h1
    --> h1 : |Lp (fun n => pot A (ε * nr n)) n + ε ^ 2 * (6 * (mom A 2 (ε * nr n) / (2 * (ε * nr n) ^ 3)) + 4 * (ε * nr n) ^ 2 * (A (ε * nr n) / (4 * (ε * nr n) ^ 2) - 3 * mom A 2 (ε * nr n) / (4 * (ε * nr n) ^ 5)))| ≤ η * ε ^ 2
    convert h1 using 4
    --> ⊢ A (ε * nr n) = 6 * (mom A 2 (ε * nr n) / (2 * (ε * nr n) ^ 3)) + 4 * (ε * nr n) ^ 2 * (A (ε * nr n) / (4 * (ε * nr n) ^ 2) - 3 * mom A 2 (ε * nr n) / (4 * (ε * nr n) ^ 5))
    generalize ε * nr n = s
    --> s : ℝ
    --> ⊢ A s = 6 * (mom A 2 s / (2 * s ^ 3)) + 4 * s ^ 2 * (A s / (4 * s ^ 2) - 3 * mom A 2 s / (4 * s ^ 5))
    by_cases hs : s = 0
    --> hs : s = 0
    · simp [hs, h0 0 ha.le]
    --> hs : ¬s = 0
    · field_simp; /-> ⊢ A s * 2 * s ^ 3 = 6 * mom A 2 s + 2 * (A s * s ^ 3 - mom A 2 s * 3) -/ ring
  --> ⊢ ∀ (t : ℝ), HasDerivAt (fun t => pot A √t) (mom A 2 √t / (2 * √t ^ 3)) t
  · intro t
    --> t : ℝ
    rcases le_or_gt t 0 with ht | ht
    --> ht : t ≤ 0
    · simp only [(z t ht).self_of_nhds.2, zero_div]
      --> ⊢ HasDerivAt (fun t => pot A √t) 0 t
      exact (hasDerivAt_const t 0).congr_of_eventuallyEq ((z t ht).mono fun s hs => by simp [pot, hs.2])
    --> ht : 0 < t
    · have s0 := Real.sqrt_pos.2 ht
      --> s0 : 0 < √t
      have ds := Real.hasDerivAt_sqrt ht.ne'
      --> ds : HasDerivAt (fun x => √x) (1 / (2 * √t)) t
      refine (((dm 1 _).comp t ds).sub (((dm 2 _).comp t ds).div ds s0.ne')).congr_deriv ?_
      --> ⊢ A √t * √t ^ 1 * (1 / (2 * √t)) - (A √t * √t ^ 2 * (1 / (2 * √t)) * √t - (mom A 2 ∘ fun x => √x) t * (1 / (2 * √t))) / √t ^ 2 = mom A 2 √t / (2 * √t ^ 3)
      simp only [Function.comp]; generalize √t = s at *; field_simp; /-> s : ℝ;  s0 : 0 < s;  ds : HasDerivAt (fun x => √x) (1 / (2 * s)) t  ⊢ A s * s ^ 3 - (A s * s ^ 3 - mom A 2 s) = mom A 2 s -/ ring
  --> ⊢ ∀ (t : ℝ), HasDerivAt (fun t => mom A 2 √t / (2 * √t ^ 3)) (A √t / (4 * √t ^ 2) - 3 * mom A 2 √t / (4 * √t ^ 5)) t
  · intro t
    --> t : ℝ
    rcases le_or_gt t 0 with ht | ht
    --> ht : t ≤ 0
    · simp only [(z t ht).self_of_nhds.2, (z t ht).self_of_nhds.1, zero_div, mul_zero, sub_zero]
      --> ⊢ HasDerivAt (fun t => mom A 2 √t / (2 * √t ^ 3)) 0 t
      exact (hasDerivAt_const t 0).congr_of_eventuallyEq ((z t ht).mono fun s hs => by simp [hs.2])
    --> ht : 0 < t
    · have s0 := Real.sqrt_pos.2 ht
      --> s0 : 0 < √t
      have ds := Real.hasDerivAt_sqrt ht.ne'
      --> ds : HasDerivAt (fun x => √x) (1 / (2 * √t)) t
      refine (((dm 2 _).comp t ds).div ((ds.fun_pow 3).const_mul 2) (by positivity)).congr_deriv ?_
      --> ⊢ (A √t * √t ^ 2 * (1 / (2 * √t)) * (2 * √t ^ 3) - (mom A 2 ∘ fun x => √x) t * (2 * (↑3 * √t ^ (3 - 1) * (1 / (2 * √t))))) / (2 * √t ^ 3) ^ 2 = A √t / (4 * √t ^ 2) - 3 * mom A 2 √t / (4 * √t ^ 5)
      simp only [Function.comp]; generalize √t = s at *; norm_num; field_simp; /-> s : ℝ;  s0 : 0 < s;  ds : HasDerivAt (fun x => √x) (1 / (2 * s)) t  ⊢ (A s * s ^ 3 - mom A 2 s * 3) * 4 = 2 ^ 2 * (A s * s ^ 3 - mom A 2 s * 3) -/ ring
  --> ⊢ Continuous fun t => A √t / (4 * √t ^ 2) - 3 * mom A 2 √t / (4 * √t ^ 5)
  · refine continuous_iff_continuousAt.2 fun t => ?_
    --> t : ℝ  ⊢ ContinuousAt (fun t => A √t / (4 * √t ^ 2) - 3 * mom A 2 √t / (4 * √t ^ 5)) t
    rcases le_or_gt t 0 with ht | ht
    --> ht : t ≤ 0
    · exact (continuousAt_const (y := 0)).congr ((z t ht).mono fun s hs => by simp [hs.1, hs.2])
    --> ht : 0 < t
    · have s0 := Real.sqrt_pos.2 ht
      --> s0 : 0 < √t
      have := cm 2
      --> this : Continuous (mom A 2)
      fun_prop (disch := positivity)

def fl (ε : ℝ) (x : Space) : Z3 := fun k => ⌊x k / ε⌋
@[fun_prop] lemma meas_fl (ε) : Measurable (fl ε) := by unfold fl; /-> ⊢ Measurable fun x k => ⌊x.ofLp k / ε⌋ -/ fun_prop
lemma fl_near {ε : ℝ} (h : 0 < ε) (x) : ‖ε • emb (fl ε x) - x‖ ≤ 2 * ε := by
  refine (norm_le3 (a := ε) fun k => ?_).trans (by linarith)
  --> k : Fin 3  ⊢ |(ε • emb (fl ε x) - x).ofLp k| ≤ ε
  have h1 := Int.sub_floor_div_mul_nonneg (x k) h
  --> h1 : 0 ≤ x.ofLp k - ↑⌊x.ofLp k / ε⌋ * ε
  have h2 := Int.sub_floor_div_mul_lt (x k) h
  --> h2 : x.ofLp k - ↑⌊x.ofLp k / ε⌋ * ε < ε
  simp [fl, abs_le]; /-> ⊢ x.ofLp k ≤ ε * ↑⌊x.ofLp k / ε⌋ + ε ∧ ε * ↑⌊x.ofLp k / ε⌋ ≤ ε + x.ofLp k -/ constructor <;> linarith
lemma norm_emb {ε : ℝ} (h : 0 < ε) (n) : ‖ε • emb n‖ = ε * nr n := by simp [norm_smul, nr, h.le]
lemma norm_emb' {ε : ℝ} (h : 0 ≤ ε) (n) : ‖ε • emb n‖ = ε * nr n := by simp [norm_smul, nr, h]
lemma fl_norm {ε : ℝ} (h : 0 < ε) (x) : |ε * nr (fl ε x) - ‖x‖| ≤ 2 * ε := by
  rw [← norm_emb h]; /-> ⊢ |‖ε • emb (fl ε x)‖ - ‖x‖| ≤ 2 * ε -/ exact (abs_norm_sub_norm_le _ _).trans (fl_near h x)

lemma vol_cell {ε : ℝ} (h : 0 < ε) (n) : volume (fl ε ⁻¹' {n}) = ENNReal.ofReal (ε ^ 3) := by
  have : fl ε ⁻¹' {n} = WithLp.ofLp ⁻¹' Set.univ.pi fun k => Set.Ico (n k * ε) ((n k + 1) * ε) := by
    ext x; /-> x : Space  ⊢ x ∈ fl ε ⁻¹' {n} ↔ x ∈ WithLp.ofLp ⁻¹' Set.univ.pi fun k => Set.Ico (↑(n k) * ε) ((↑(n k) + 1) * ε) -/ simp [funext_iff, fl, Int.floor_eq_iff, le_div_iff₀ h, div_lt_iff₀ h]
  rw [this, (PiLp.volume_preserving_ofLp _).measure_preimage
    (MeasurableSet.univ_pi fun _ => measurableSet_Ico).nullMeasurableSet, Real.volume_pi_Ico]
  --> ⊢ ∏ i, ENNReal.ofReal ((↑(n i) + 1) * ε - ↑(n i) * ε) = ENNReal.ofReal (ε ^ 3)
  simp [add_mul, ENNReal.ofReal_pow h.le]

lemma riemann {A : ℝ → ℝ} (hA : Continuous A) {b : ℝ} (hb : 0 ≤ b) (h0 : ∀ r, b ≤ r → A r = 0)
    (h1 : ∀ r, 0 ≤ A r ∧ A r ≤ 1) :
    Tendsto (fun ε => ∑ n ∈ ball (b / ε), ε ^ 3 * A (ε * nr n)) (𝓝[>] 0) (𝓝 (4 * Real.pi * mom A 2 b)) := by
  have e1 : ∫ x : Space, A ‖x‖ = 4 * Real.pi * mom A 2 b := by
    rw [integral_fun_norm_addHaar, mom, intervalIntegral.integral_of_le hb,
      setIntegral_eq_of_subset_of_forall_sdiff_eq_zero measurableSet_Ioi (Set.Ioc_subset_Ioi_self (a := b))]
    --> ⊢ Module.finrank ℝ Space • volume.real (Metric.ball 0 1) • ∫ (x : ℝ) in Set.Ioc 0 b, x ^ (Module.finrank ℝ Space - 1) • A x ∂volume = 4 * Real.pi * ∫ (x : ℝ) in Set.Ioc 0 b, A x * x ^ 2 ∂volume
    · simp [Measure.real, EuclideanSpace.volume_ball_fin_three, mul_comm (A _)]
      --> ⊢ 3 * ((ENNReal.ofReal (Real.pi * 4 / 3)).toReal * ∫ (x : ℝ) in Set.Ioc 0 b, x ^ 2 * A x ∂volume) = 4 * Real.pi * ∫ (x : ℝ) in Set.Ioc 0 b, x ^ 2 * A x ∂volume
      rw [ENNReal.toReal_ofReal (by positivity)]; /-> ⊢ 3 * (Real.pi * 4 / 3 * …) = … -/ ring
    --> ⊢ ∀ x ∈ Set.Ioi 0 \ Set.Ioc 0 b, x ^ (Module.finrank ℝ Space - 1) • A x = 0
    · intro r hr
      --> r : ℝ;  hr : r ∈ Set.Ioi 0 \ Set.Ioc 0 b  ⊢ r ^ (Module.finrank ℝ Space - 1) • A r = 0
      simp [h0 r (not_le.1 fun h => hr.2 ⟨hr.1, h⟩).le]
  rw [← e1]
  --> ⊢ Tendsto (fun ε => ∑ n ∈ ball (b / ε), ε ^ 3 * A (ε * nr n)) (𝓝[>] 0) (𝓝 (∫ (x : Space), A ‖x‖))
  refine (tendsto_integral_filter_of_dominated_convergence (F := fun ε x => A (ε * nr (fl ε x)))
    ((Metric.closedBall 0 (b + 1)).indicator 1) (.of_forall fun ε => ?_) ?_ ?_ (.of_forall fun x => ?_)).congr' ?_
  --> ε : ℝ  ⊢ AEStronglyMeasurable (fun x => A (ε * nr (fl ε x))) volume
  · exact ((measurable_of_countable fun n => A (ε * nr n)).comp (meas_fl ε)).aestronglyMeasurable
  --> ⊢ ∀ᶠ (n : ℝ) in 𝓝[>] 0, ∀ᵐ (a : Space), ‖A (n * nr (fl n a))‖ ≤ (Metric.closedBall 0 (b + 1)).indicator 1 a
  · filter_upwards [ev_pos, ev_small 2 one_pos] with ε e0 e1
    --> ε : ℝ;  e0 : 0 < ε;  e1 : ε * 2 < 1
    --> ⊢ ∀ᵐ (a : Space), ‖A (ε * nr (fl ε a))‖ ≤ (Metric.closedBall 0 (b + 1)).indicator 1 a
    refine .of_forall fun x => ?_
    --> x : Space  ⊢ ‖A (ε * nr (fl ε x))‖ ≤ (Metric.closedBall 0 (b + 1)).indicator 1 x
    by_cases hx : ‖x‖ ≤ b + 1
    --> hx : ‖x‖ ≤ b + 1
    · simp [hx, abs_of_nonneg, h1]
    --> hx : ¬‖x‖ ≤ b + 1
    · simp [hx]; /-> ⊢ A (ε * nr (fl ε x)) = 0 -/ exact h0 _ (by linarith [abs_le.1 (fl_norm e0 x)])
  --> ⊢ Integrable ((Metric.closedBall 0 (b + 1)).indicator 1) volume
  · exact (integrable_indicator_iff measurableSet_closedBall).2
      (integrableOn_const measure_closedBall_lt_top.ne)
  --> x : Space  ⊢ Tendsto (fun n => A (n * nr (fl n x))) (𝓝[>] 0) (𝓝 (A ‖x‖))
  · refine (hA.tendsto _).comp (Metric.tendsto_nhds.2 fun η hη => ?_)
    --> η : ℝ;  hη : η > 0  ⊢ ∀ᶠ (x_1 : ℝ) in 𝓝[>] 0, dist (x_1 * nr (fl x_1 x)) ‖x‖ < η
    filter_upwards [ev_pos, ev_small 2 hη] with ε e0 e1
    --> ε : ℝ;  e0 : 0 < ε;  e1 : ε * 2 < η  ⊢ dist (ε * nr (fl ε x)) ‖x‖ < η
    exact (fl_norm e0 x).trans_lt (by linarith)
  --> ⊢ (fun n => ∫ (a : Space), A (n * nr (fl n a))) =ᶠ[𝓝[>] 0] fun ε => ∑ n ∈ ball (b / ε), ε ^ 3 * A (ε * nr n)
  · filter_upwards [ev_pos] with ε e0
    --> ε : ℝ;  e0 : 0 < ε  ⊢ ∫ (a : Space), A (ε * nr (fl ε a)) = ∑ n ∈ ball (b / ε), ε ^ 3 * A (ε * nr n)
    have m n : MeasurableSet (fl ε ⁻¹' {n}) := meas_fl ε (measurableSet_singleton n)
    have e x : A (ε * nr (fl ε x)) = ∑ n ∈ ball (b / ε), (fl ε ⁻¹' {n}).indicator (fun _ => A (ε * nr n)) x := by
      classical
      simp only [Set.indicator_apply, Set.mem_preimage, Set.mem_singleton_iff, sum_ite_eq, mem_ball,
        le_div_iff₀' e0]
      --> ⊢ A (ε * nr (fl ε x)) = if ε * nr (fl ε x) ≤ b then A (ε * nr (fl ε x)) else 0
      split_ifs with h
      --> h : ε * nr (fl ε x) ≤ b  ⊢ A (ε * nr (fl ε x)) = A (ε * nr (fl ε x))
      exacts [rfl, h0 _ (not_le.1 h).le]
    --> e : ∀ (x : Space), A (ε * nr (fl ε x)) = ∑ n ∈ ball (b / ε), (fl ε ⁻¹' {n}).indicator (fun x => A (ε * nr n)) x
    simp only [e]
    --> ⊢ ∫ (a : Space), ∑ n ∈ ball (b / ε), (fl ε ⁻¹' {n}).indicator (fun x => A (ε * nr n)) a = …
    rw [integral_finsetSum _ fun n _ => (integrable_indicator_iff (m n)).2
      (integrableOn_const (by simp [vol_cell e0]))]
    --> ⊢ ∑ i ∈ ball (b / ε), ∫ (a : Space), (fl ε ⁻¹' {i}).indicator (fun x => A (ε * nr i)) a = …
    refine sum_congr rfl fun n _ => ?_
    --> n : Z3;  x✝ : n ∈ ball (b / ε)
    --> ⊢ ∫ (a : Space), (fl ε ⁻¹' {n}).indicator (fun x => A (ε * nr n)) a = ε ^ 3 * A (ε * nr n)
    rw [integral_indicator_const _ (m n), Measure.real, vol_cell e0, ENNReal.toReal_ofReal (by positivity)]; /-> ⊢ ε ^ 3 • A (ε * nr n) = ε ^ 3 * A (ε * nr n) -/ rfl

/-- A continuous bump, with bounds on its integrals. -/
lemma bump {a a' b' b : ℝ} (h0 : 0 < a) (h1 : a < a') (h2 : a' ≤ b') (h3 : b' < b) : ∃ A : ℝ → ℝ, Continuous A ∧
    (∀ r, 0 ≤ A r ∧ A r ≤ 1) ∧ (∀ r ≤ a, A r = 0) ∧ (∀ r, b ≤ r → A r = 0) ∧
    (∀ r, a' ≤ r → r ≤ b' → A r = 1) ∧ (b' ^ 3 - a' ^ 3) / 3 ≤ mom A 2 b ∧ mom A 2 b ≤ (b ^ 3 - a ^ 3) / 3 := by
  obtain ⟨A, z, o, hA⟩ := exists_continuous_zero_one_of_isClosed
    ((isClosed_Iic (a := a)).union (isClosed_Ici (a := b))) (isClosed_Icc (a := a') (b := b'))
    (Set.disjoint_left.2 fun r hr h => by rcases hr with hr | hr <;> simp at hr h <;> linarith)
  --> A : C(ℝ, ℝ);  z : Set.EqOn (⇑A) 0 (Set.Iic a ∪ Set.Ici b);  o : Set.EqOn (⇑A) 1 (Set.Icc a' b')
  --> hA : ∀ (x : ℝ), A x ∈ Set.Icc 0 1
  have z1 r (h : r ≤ a) : A r = 0 := z (.inl h)
  have c : Continuous fun r => A r * r ^ 2 := by fun_prop
  have e := mom_sub A.continuous 2 a b
  --> e : mom (⇑A) 2 b - mom (⇑A) 2 a = ∫ (r : ℝ) in a..b, A r * r ^ 2
  rw [mom_zero h0.le z1 2 le_rfl, sub_zero] at e
  --> e : mom (⇑A) 2 b = ∫ (r : ℝ) in a..b, A r * r ^ 2
  have ip (a b : ℝ) : (b ^ 3 - a ^ 3) / 3 = ∫ r in a..b, r ^ 2 := by simp; /-> ⊢ (b ^ 3 - a ^ 3) / 3 = (b ^ 3 - a ^ 3) / (2 + 1) -/ norm_num
  refine ⟨A, A.continuous, hA, z1, fun r h => z (.inr h), fun r h h' => o ⟨h, h'⟩, ?_, ?_⟩ <;> rw [e, ip]
  --> ⊢ ∫ (r : ℝ) in a'..b', r ^ 2 ≤ ∫ (r : ℝ) in a..b, A r * r ^ 2
  · refine le_trans (le_of_eq ?_) (intervalIntegral.integral_mono_interval h1.le h2 h3.le
      (.of_forall fun r => mul_nonneg (hA r).1 (sq_nonneg r)) (c.intervalIntegrable _ _))
    --> ⊢ ∫ (r : ℝ) in a'..b', r ^ 2 = ∫ (x : ℝ) in a'..b', A x * x ^ 2
    exact intervalIntegral.integral_congr fun r hr => by rw [Set.uIcc_of_le h2] at hr; /-> r : ℝ;  hr : r ∈ Set.Icc a' b'  ⊢ r ^ 2 = A r * r ^ 2 -/ simp [o hr]
  --> ⊢ ∫ (r : ℝ) in a..b, A r * r ^ 2 ≤ ∫ (r : ℝ) in a..b, r ^ 2
  · exact intervalIntegral.integral_mono (by linarith) (c.intervalIntegrable _ _)
      ((continuous_pow 2).intervalIntegrable _ _) fun r => mul_le_of_le_one_left (sq_nonneg r) (hA r).2

/-- On every fine lattice, `Δ W ≤ A` up to a small error. -/
def Sup (W A : ℝ → ℝ) : Prop := W 0 = 0 ∧ ∀ R, ∀ η > 0, ∀ᶠ ε in 𝓝[>] 0, ∀ n, ε * nr n ≤ R →
  -Lp (fun n => W (ε * nr n)) n ≤ ε ^ 2 * (A (ε * nr n) + η)

lemma Sup.add {W A W' A'} {c : ℝ} (hc : 0 ≤ c) (h : Sup W A) (h' : Sup W' A') :
    Sup (fun r => W r + c * W' r) (fun r => A r + c * A' r) := by
  refine ⟨by simp [h.1, h'.1], fun R η hη => ?_⟩
  --> R η : ℝ;  hη : η > 0
  --> ⊢ ∀ᶠ (ε : ℝ) in 𝓝[>] 0, ∀ (n : Z3), ε * nr n ≤ R → -Lp (fun n => (fun r => W r + c * W' r) (ε * nr n)) n ≤ ε ^ 2 * ((fun r => A r + c * A' r) (ε * nr n) + η)
  obtain ⟨a, ha, ha'⟩ := exists_pos_mul_lt hη (1 + c)
  --> a : ℝ;  ha : 0 < a;  ha' : (1 + c) * a < η
  filter_upwards [h.2 R a ha, h'.2 R a ha] with ε h1 h2 n hn
  --> ε : ℝ;  h1 : ∀ (n : Z3), ε * nr n ≤ R → -Lp (fun n => W (ε * nr n)) n ≤ ε ^ 2 * (A (ε * nr n) + a)
  --> h2 : ∀ (n : Z3), ε * nr n ≤ R → -Lp (fun n => W' (ε * nr n)) n ≤ ε ^ 2 * (A' (ε * nr n) + a);  n : Z3
  --> hn : ε * nr n ≤ R
  --> ⊢ -Lp (fun n => W (ε * nr n) + c * W' (ε * nr n)) n ≤ ε ^ 2 * (A (ε * nr n) + c * A' (ε * nr n) + η)
  simp only [Lp_add, Lp_mul]
  --> ⊢ -(Lp (fun n => W (ε * nr n)) n + c * Lp (fun n => W' (ε * nr n)) n) ≤ …
  linear_combination h1 n hn + c * h2 n hn + ε ^ 2 * ha'.le

def ind (a b r : ℝ) : ℝ := if a ≤ r ∧ r < b then 1 else 0

lemma sup_shell {a b q : ℝ} (ha : 0 < a) (hab : a < b) (hq : q < (b ^ 3 - a ^ 3) / 3) :
    ∃ W, Sup W (ind a b) ∧ (∀ s, 0 ≤ W s) ∧ ∀ s, b ≤ s → q * (1 / b - 1 / s) ≤ W s := by
  have : ∀ᶠ e in 𝓝[>] 0, q < ((b - e) ^ 3 - (a + e) ^ 3) / 3 :=
    nhdsWithin_le_nhds (((show Continuous fun e => ((b - e) ^ 3 - (a + e) ^ 3) / 3 by fun_prop).tendsto 0).eventually_const_lt (by simpa))
  obtain ⟨e, e0, e1, e2⟩ := (ev_pos.and ((ev_small 2 (sub_pos.2 hab)).and this)).exists
  --> e : ℝ;  e0 : 0 < e;  e1 : e * 2 < b - a;  e2 : q < ((b - e) ^ 3 - (a + e) ^ 3) / 3
  obtain ⟨A, c, hA, z1, z2, -, lo, -⟩ := bump (a' := a + e) (b' := b - e) (b := b) ha (by linarith) (by linarith) (by linarith)
  --> A : ℝ → ℝ;  c : Continuous A;  hA : ∀ (r : ℝ), 0 ≤ A r ∧ A r ≤ 1;  z1 : ∀ r ≤ a, A r = 0
  --> z2 : ∀ (r : ℝ), b ≤ r → A r = 0;  lo : ((b - e) ^ 3 - (a + e) ^ 3) / 3 ≤ mom A 2 b
  have key s (hs : 0 < s) : mom A 2 s / s ≤ mom A 1 s := by
    rw [div_le_iff₀ hs, mom, mom, ← intervalIntegral.integral_mul_const]
    --> ⊢ ∫ (r : ℝ) in 0..s, A r * r ^ 2 ≤ ∫ (x : ℝ) in 0..s, A x * x ^ 1 * s
    refine intervalIntegral.integral_mono_on hs.le (Continuous.intervalIntegrable (by fun_prop) _ _)
      (Continuous.intervalIntegrable (by fun_prop) _ _) fun r hr => ?_
    --> r : ℝ;  hr : r ∈ Set.Icc 0 s  ⊢ A r * r ^ 2 ≤ A r * r ^ 1 * s
    nlinarith [mul_nonneg (hA r).1 hr.1, hr.2]
  refine ⟨pot A, ⟨by simp [pot, mom], fun R η hη => ?_⟩, fun s => ?_, fun s hs => ?_⟩
  --> R η : ℝ;  hη : η > 0
  --> ⊢ ∀ᶠ (ε : ℝ) in 𝓝[>] 0, ∀ (n : Z3), ε * nr n ≤ R → -Lp (fun n => pot A (ε * nr n)) n ≤ ε ^ 2 * (ind a b (ε * nr n) + η)
  · filter_upwards [Lp_pot c ha z1 R hη] with ε h n hn
    --> ε : ℝ
    --> h : ∀ (n : Z3), ε * nr n ≤ R → |Lp (fun n => pot A (ε * nr n)) n + ε ^ 2 * A (ε * nr n)| ≤ η * ε ^ 2
    --> n : Z3;  hn : ε * nr n ≤ R
    have h1 := (abs_le.1 (h n hn)).1
    --> h1 : -(η * ε ^ 2) ≤ Lp (fun n => pot A (ε * nr n)) n + ε ^ 2 * A (ε * nr n)
    have h2 r : A r ≤ ind a b r := by
      unfold ind; split_ifs with h
      --> h : a ≤ r ∧ r < b  ⊢ A r ≤ 1
      · exact (hA r).2
      --> h : ¬(a ≤ r ∧ r < b)  ⊢ A r ≤ 0
      · rcases not_and_or.1 h with h | h
        --> h : ¬a ≤ r
        exacts [(z1 r (by linarith)).le, (z2 r (by linarith)).le]
    linear_combination h1 + ε ^ 2 * h2 (ε * nr n)
  --> s : ℝ  ⊢ 0 ≤ pot A s
  · rcases le_or_gt s a with h | h
    --> h : s ≤ a
    · simp [pot, mom_zero ha.le z1 _ h]
    --> h : a < s
    · exact sub_nonneg.2 (key s (by linarith))
  --> s : ℝ;  hs : b ≤ s  ⊢ q * (1 / b - 1 / s) ≤ pot A s
  · have h1 : 0 ≤ 1 / b - 1 / s := sub_nonneg.2 (one_div_le_one_div_of_le (by linarith) hs)
    rw [pot, mom_top c z2 _ hs, mom_top c z2 _ hs]
    --> ⊢ q * (1 / b - 1 / s) ≤ mom A 1 b - mom A 2 b / s
    linear_combination key b (by linarith) + mul_le_mul_of_nonneg_right (e2.le.trans lo) h1

/-- On every fine lattice, the Riemann sums of the radial function `A` are at most `4 π K`. -/
def Mass (A : ℝ → ℝ) (K : ℝ) : Prop :=
  ∀ᶠ ε in 𝓝[>] 0, ∀ S : Finset Z3, ∑ n ∈ S, ε ^ 3 * A (ε * nr n) ≤ 4 * Real.pi * K

lemma Mass.add {A A' K K'} {c : ℝ} (hc : 0 ≤ c) (h : Mass A K) (h' : Mass A' K') :
    Mass (fun r => A r + c * A' r) (K + c * K') := by
  filter_upwards [h, h'] with ε h1 h2 S
  --> ε : ℝ;  h1 : ∀ (S : Finset Z3), ∑ n ∈ S, ε ^ 3 * A (ε * nr n) ≤ 4 * Real.pi * K
  --> h2 : ∀ (S : Finset Z3), ∑ n ∈ S, ε ^ 3 * A' (ε * nr n) ≤ 4 * Real.pi * K';  S : Finset Z3
  --> ⊢ ∑ n ∈ S, ε ^ 3 * (A (ε * nr n) + c * A' (ε * nr n)) ≤ 4 * Real.pi * (K + c * K')
  simp only [mul_add, sum_add_distrib, mul_left_comm _ c, ← mul_sum _ _ c]
  --> ⊢ ∑ x ∈ S, ε ^ 3 * A (ε * nr x) + c * ∑ i ∈ S, ε ^ 3 * A' (ε * nr i) ≤ 4 * Real.pi * K + c * (4 * Real.pi * K')
  linear_combination h1 S + c * h2 S

lemma mass_shell {a b q : ℝ} (ha : 0 < a) (hab : a < b) (hq : (b ^ 3 - a ^ 3) / 3 < q) : Mass (ind a b) q := by
  have : ∀ᶠ e in 𝓝[>] 0, ((b + e) ^ 3 - (a - e) ^ 3) / 3 < q :=
    nhdsWithin_le_nhds (((show Continuous fun e => ((b + e) ^ 3 - (a - e) ^ 3) / 3 by fun_prop).tendsto 0).eventually_lt_const (by simpa))
  obtain ⟨e, e0, e1, e2⟩ := (ev_pos.and ((ev_small 1 ha).and this)).exists
  --> e : ℝ;  e0 : 0 < e;  e1 : e * 1 < a;  e2 : ((b + e) ^ 3 - (a - e) ^ 3) / 3 < q
  obtain ⟨A, c, hA, z1, z2, o, -, up⟩ := bump (a := a - e) (b := b + e) (by linarith) (by linarith) hab.le (by linarith)
  --> A : ℝ → ℝ;  c : Continuous A;  hA : ∀ (r : ℝ), 0 ≤ A r ∧ A r ≤ 1;  z1 : ∀ r ≤ a - e, A r = 0
  --> z2 : ∀ (r : ℝ), b + e ≤ r → A r = 0;  o : ∀ (r : ℝ), a ≤ r → r ≤ b → A r = 1
  --> up : mom A 2 (b + e) ≤ ((b + e) ^ 3 - (a - e) ^ 3) / 3
  filter_upwards [ev_pos, (riemann c (by linarith) z2 hA).eventually_lt_const (u := 4 * Real.pi * q)
    (by gcongr; linarith)] with ε e0 h S
  --> ε : ℝ;  e0 : 0 < ε;  h : ∑ n ∈ ball ((b + e) / ε), ε ^ 3 * A (ε * nr n) < 4 * Real.pi * q
  --> S : Finset Z3  ⊢ ∑ n ∈ S, ε ^ 3 * ind a b (ε * nr n) ≤ 4 * Real.pi * q
  refine le_trans ?_ h.le
  --> ⊢ ∑ n ∈ S, ε ^ 3 * ind a b (ε * nr n) ≤ ∑ n ∈ ball ((b + e) / ε), ε ^ 3 * A (ε * nr n)
  calc _ ≤ ∑ n ∈ S, ε ^ 3 * A (ε * nr n) := by
        gcongr; unfold ind; split_ifs with h
        --> n : Z3;  a✝ : n ∈ S;  h : a ≤ ε * nr n ∧ ε * nr n < b  ⊢ 1 ≤ A (ε * nr n)
        exacts [(o _ h.1 h.2.le).ge, (hA _).1]
    _ ≤ ∑ n ∈ S ∪ ball ((b + e) / ε), ε ^ 3 * A (ε * nr n) :=
        sum_le_sum_of_subset_of_nonneg subset_union_left fun _ _ _ => mul_nonneg (by positivity) (hA _).1
    _ = _ := (sum_subset subset_union_right fun n _ hn => by
        --> n : Z3;  x✝ : n ∈ S ∪ ball ((b + e) / ε);  hn : n ∉ ball ((b + e) / ε)  ⊢ ε ^ 3 * A (ε * nr n) = 0
        rw [mem_ball, le_div_iff₀' e0] at hn; rw [z2 _ (by linarith), mul_zero]).symm

/-! ## The lattice Coulomb potential tends to `1 / r`, with its gradient -/

lemma isqrt_le {A d : ℝ} (hA : 0 < A) (hd : A / 2 ≤ A + d) : 1 / √(A + d) ≤
    (A ^ 4 - A ^ 3 * d / 2 + 3 * A ^ 2 * d ^ 2 / 8 - 5 * A * d ^ 3 / 16 + d ^ 4) * (1 / (A ^ 4 * √A)) := by
  obtain ⟨a, ha, rfl⟩ : ∃ a, 0 < a ∧ A = a ^ 2 := ⟨√A, by positivity, (Real.sq_sqrt hA.le).symm⟩
  --> ⊢ 1 / √(a ^ 2 + d) ≤ ((a ^ 2) ^ 4 - (a ^ 2) ^ 3 * d / 2 + 3 * (a ^ 2) ^ 2 * d ^ 2 / 8 - 5 * a ^ 2 * d ^ 3 / 16 + d ^ 4) * (1 / ((a ^ 2) ^ 4 * √(a ^ 2)))
  obtain ⟨t, ht, rfl⟩ : ∃ t, 0 ≤ t ∧ d = (a * t) ^ 2 - a ^ 2 := ⟨√(a ^ 2 + d) / a, by positivity, by
    --> ⊢ d = (a * (√(a ^ 2 + d) / a)) ^ 2 - a ^ 2
    rw [mul_div_cancel₀ _ ha.ne', Real.sq_sqrt (by linarith)]; /-> ⊢ d = a ^ 2 + d - a ^ 2 -/ ring⟩
  --> ⊢ 1 / √(a ^ 2 + ((a * t) ^ 2 - a ^ 2)) ≤ ((a ^ 2) ^ 4 - (a ^ 2) ^ 3 * ((a * t) ^ 2 - a ^ 2) / 2 + 3 * (a ^ 2) ^ 2 * ((a * t) ^ 2 - a ^ 2) ^ 2 / 8 - 5 * a ^ 2 * ((a * t) ^ 2 - a ^ 2) ^ 3 / 16 + ((a * t) ^ 2 - a ^ 2) ^ 4) * (1 / ((a ^ 2) ^ 4 * √(a ^ 2)))
  have t2 : 1 / 2 ≤ t ^ 2 := le_of_mul_le_mul_left (by linarith) hA
  obtain ⟨v, hv, rfl⟩ : ∃ v, 0 ≤ v ∧ t = v + 7 / 10 := ⟨t - 7 / 10, by nlinarith, by ring⟩
  --> ⊢ 1 / √(a ^ 2 + ((a * (v + 7 / 10)) ^ 2 - a ^ 2)) ≤ ((a ^ 2) ^ 4 - (a ^ 2) ^ 3 * ((a * (v + 7 / 10)) ^ 2 - a ^ 2) / 2 + 3 * (a ^ 2) ^ 2 * ((a * (v + 7 / 10)) ^ 2 - a ^ 2) ^ 2 / 8 - 5 * a ^ 2 * ((a * (v + 7 / 10)) ^ 2 - a ^ 2) ^ 3 / 16 + ((a * (v + 7 / 10)) ^ 2 - a ^ 2) ^ 4) * (1 / ((a ^ 2) ^ 4 * √(a ^ 2)))
  rw [add_sub_cancel, Real.sqrt_sq (by positivity), Real.sqrt_sq ha.le, mul_one_div,
    div_le_div_iff₀ (by positivity) (by positivity)]
  --> ⊢ 1 * ((a ^ 2) ^ 4 * a) ≤ … * (a * (v + 7 / 10))
  have h : 0 ≤ (fun t => 16*t^5 + 64*t^4 + 91*t^3 + 44*t^2 - 13*t - 16) (v + 7 / 10) := by
    beta_reduce; ring_nf; /-> ⊢ 0 ≤ 1143213 / 25000 + v * (144693 / 500) + v ^ 2 * (23907 / 50) + v ^ 3 * (1743 / 5) + v ^ 4 * 120 + v ^ 5 * 16 -/ positivity
  linear_combination (a ^ 9 * (v - 3 / 10) ^ 4 / 16) * h

lemma plummer (n) : 0 < Lp (fun n => 1 / √(nr n ^ 2 + 16)) n := by
  have key (c : ℝ) (hc : |c| ≤ nr n) := isqrt_le (A := nr n ^ 2 + 16) (d := 2 * c + 1) (by positivity)
    (by nlinarith [abs_le.1 hc, sq_nonneg (nr n - 2)])
  --> key : ∀ (c : ℝ), |c| ≤ nr n → 1 / √(nr n ^ 2 + 16 + (2 * c + 1)) ≤ ((nr n ^ 2 + 16) ^ 4 - (nr n ^ 2 + 16) ^ 3 * (2 * c + 1) / 2 + 3 * (nr n ^ 2 + 16) ^ 2 * (2 * c + 1) ^ 2 / 8 - 5 * (nr n ^ 2 + 16) * (2 * c + 1) ^ 3 / 16 + (2 * c + 1) ^ 4) * (1 / ((nr n ^ 2 + 16) ^ 4 * √(nr n ^ 2 + 16)))
  have p k := key (n k) (coord_le n k)
  --> p : ∀ (k : Fin 3), 1 / √(nr n ^ 2 + 16 + (2 * ↑(n k) + 1)) ≤ ((nr n ^ 2 + 16) ^ 4 - (nr n ^ 2 + 16) ^ 3 * (2 * ↑(n k) + 1) / 2 + 3 * (nr n ^ 2 + 16) ^ 2 * (2 * ↑(n k) + 1) ^ 2 / 8 - 5 * (nr n ^ 2 + 16) * (2 * ↑(n k) + 1) ^ 3 / 16 + (2 * ↑(n k) + 1) ^ 4) * (1 / ((nr n ^ 2 + 16) ^ 4 * √(nr n ^ 2 + 16)))
  have q k := key (-n k) (by simpa using coord_le n k)
  --> q : ∀ (k : Fin 3), 1 / √(nr n ^ 2 + 16 + (2 * -↑(n k) + 1)) ≤ ((nr n ^ 2 + 16) ^ 4 - (nr n ^ 2 + 16) ^ 3 * (2 * -↑(n k) + 1) / 2 + 3 * (nr n ^ 2 + 16) ^ 2 * (2 * -↑(n k) + 1) ^ 2 / 8 - 5 * (nr n ^ 2 + 16) * (2 * -↑(n k) + 1) ^ 3 / 16 + (2 * -↑(n k) + 1) ^ 4) * (1 / ((nr n ^ 2 + 16) ^ 4 * √(nr n ^ 2 + 16)))
  have p' k : nr (n + ee k) ^ 2 + 16 = nr n ^ 2 + 16 + (2 * n k + 1) := by rw [nr_pe]; /-> ⊢ nr n ^ 2 + 2 * ↑(n k) + 1 + 16 = nr n ^ 2 + 16 + (2 * ↑(n k) + 1) -/ ring
  have q' k : nr (n - ee k) ^ 2 + 16 = nr n ^ 2 + 16 + (2 * -n k + 1) := by rw [nr_me]; /-> ⊢ nr n ^ 2 - 2 * ↑(n k) + 1 + 16 = nr n ^ 2 + 16 + (2 * -↑(n k) + 1) -/ ring
  simp only [Lp, Fin.sum_univ_three, p', q']
  --> ⊢ 0 < 2 * (1 / √(nr n ^ 2 + 16)) - 1 / √(nr n ^ 2 + 16 + (2 * ↑(n 0) + 1)) - 1 / √(nr n ^ 2 + 16 + (2 * -↑(n 0) + 1)) + (2 * (1 / √(nr n ^ 2 + 16)) - 1 / √(nr n ^ 2 + 16 + (2 * ↑(n 1) + 1)) - 1 / √(nr n ^ 2 + 16 + (2 * -↑(n 1) + 1))) + (2 * (1 / √(nr n ^ 2 + 16)) - 1 / √(nr n ^ 2 + 16 + (2 * ↑(n 2) + 1)) - 1 / √(nr n ^ 2 + 16 + (2 * -↑(n 2) + 1)))
  have e : 1 / √(nr n ^ 2 + 16) = (nr n ^ 2 + 16) ^ 4 * (1 / ((nr n ^ 2 + 16) ^ 4 * √(nr n ^ 2 + 16))) := by
    field_simp
  have w0 : 0 < 1 / ((nr n ^ 2 + 16) ^ 4 * √(nr n ^ 2 + 16)) := by positivity
  rw [e]
  --> ⊢ 0 < 2 * ((nr n ^ 2 + 16) ^ 4 * (1 / ((nr n ^ 2 + 16) ^ 4 * √(nr n ^ 2 + 16)))) - … - … + (2 * ((nr n ^ 2 + 16) ^ 4 * (1 / ((nr n ^ 2 + 16) ^ 4 * √(nr n ^ 2 + 16)))) - … - …) + (2 * ((nr n ^ 2 + 16) ^ 4 * (1 / ((nr n ^ 2 + 16) ^ 4 * √(nr n ^ 2 + 16)))) - … - …)
  generalize 1 / ((nr n ^ 2 + 16) ^ 4 * √(nr n ^ 2 + 16)) = w at *
  --> w : ℝ;  key : ∀ (c : ℝ), |c| ≤ nr n → 1 / √(nr n ^ 2 + 16 + (2 * c + 1)) ≤ … * w
  --> p : ∀ (k : Fin 3), … ≤ … * w;  q : ∀ (k : Fin 3), … ≤ … * w
  --> e : 1 / √(nr n ^ 2 + 16) = (nr n ^ 2 + 16) ^ 4 * w;  w0 : 0 < w
  --> ⊢ 0 < 2 * ((nr n ^ 2 + 16) ^ 4 * w) - … - … + (2 * ((nr n ^ 2 + 16) ^ 4 * w) - … - …) + (2 * ((nr n ^ 2 + 16) ^ 4 * w) - … - …)
  grw [p 0, p 1, p 2, q 0, q 1, q 2]
  rw [nr_sq]; ring_nf; /-> ⊢ 0 < ↑(n 0) ^ 2 * ↑(n 1) ^ 2 * w * (213 / 2) + ↑(n 0) ^ 2 * ↑(n 2) ^ 2 * w * (213 / 2) + ↑(n 0) ^ 2 * w * (12303 / 8) + ↑(n 0) ^ 4 * w * (85 / 4) + ↑(n 1) ^ 2 * ↑(n 2) ^ 2 * w * (213 / 2) + ↑(n 1) ^ 2 * w * (12303 / 8) + ↑(n 1) ^ 4 * w * (85 / 4) + ↑(n 2) ^ 2 * w * (12303 / 8) + ↑(n 2) ^ 4 * w * (85 / 4) + w * 11736 -/ positivity

lemma exists_G : ∃ (G : Z3 → ℝ) (C : ℝ), 0 < C ∧ (∀ n, Lp G n = if n = 0 then 4 * Real.pi else 0) ∧
    (∀ n, 0 ≤ G n) ∧ ∀ n, G n * nr n ≤ C := by
  let f (n : Z3) : ℝ := if n = 0 then 4 * Real.pi else 0
  have f0 n : 0 ≤ f n := by simp only [f]; /-> ⊢ 0 ≤ if n = 0 then 4 * Real.pi else 0 -/ split_ifs <;> positivity
  let T (u : Z3 → ℝ) n := u n + (f n - Lp u n) / 6
  have mono {u v : Z3 → ℝ} (h : ∀ n, u n ≤ v n) n : T u n ≤ T v n := by
    have p k := add_le_add (h (n + ee k)) (h (n - ee k))
    --> p : ∀ (k : Fin 3), u (n + ee k) + u (n - ee k) ≤ v (n + ee k) + v (n - ee k)
    simp only [T, Lp, Fin.sum_univ_three]; /-> ⊢ u n + (f n - (2 * u n - u (n + ee 0) - u (n - ee 0) + (2 * u n - u (n + ee 1) - u (n - ee 1)) + (2 * u n - u (n + ee 2) - u (n - ee 2)))) / 6 ≤ v n + (f n - (2 * v n - v (n + ee 0) - v (n - ee 0) + (2 * v n - v (n + ee 1) - v (n - ee 1)) + (2 * v n - v (n + ee 2) - v (n - ee 2)))) / 6 -/ linarith [p 0, p 1, p 2]
  let U := {u : Z3 → ℝ // (∀ n, 0 ≤ u n) ∧ ∀ n, T u n ≤ u n}
  obtain ⟨C, hC, hC'⟩ : ∃ C, 0 < C ∧ C * Lp (fun n => 1 / √(nr n ^ 2 + 16)) 0 = 4 * Real.pi :=
    ⟨_, div_pos (by positivity) (plummer 0), div_mul_cancel₀ _ (plummer 0).ne'⟩
  let u0 : U := ⟨fun n => C * (1 / √(nr n ^ 2 + 16)), fun n => by positivity, fun n => by
    --> n : Z3  ⊢ T (fun n => C * (1 / √(nr n ^ 2 + 16))) n ≤ (fun n => C * (1 / √(nr n ^ 2 + 16))) n
    simp only [T, Lp_mul, f]; split_ifs with h
    --> h : n = 0
    --> ⊢ C * (1 / √(nr n ^ 2 + 16)) + (4 * Real.pi - C * Lp (fun n => 1 / √(nr n ^ 2 + 16)) n) / 6 ≤ C * (1 / √(nr n ^ 2 + 16))
    · subst h; /-> ⊢ C * (1 / √(nr 0 ^ 2 + 16)) + (4 * Real.pi - C * Lp (fun n => 1 / √(nr n ^ 2 + 16)) 0) / 6 ≤ C * (1 / √(nr 0 ^ 2 + 16)) -/ linarith
    --> h : ¬n = 0
    --> ⊢ C * (1 / √(nr n ^ 2 + 16)) + (0 - C * Lp (fun n => 1 / √(nr n ^ 2 + 16)) n) / 6 ≤ C * (1 / √(nr n ^ 2 + 16))
    · linarith [mul_pos hC (plummer n)]⟩
  have : Nonempty U := ⟨u0⟩
  let G n := ⨅ u : U, u.1 n
  have G0 n : 0 ≤ G n := le_ciInf fun u => u.2.1 n
  have Gle (u : U) n : G n ≤ u.1 n := ciInf_le ⟨0, by rintro _ ⟨u, rfl⟩; exact u.2.1 n⟩ u
  have TG n : T G n ≤ G n := le_ciInf fun u => (mono (Gle u) n).trans (u.2.2 n)
  have GT n : G n ≤ T G n := Gle ⟨T G, fun n => le_trans (by simp [T, Lp_const]; /-> n✝ n : Z3  ⊢ 0 ≤ f n / 6 -/ linarith [f0 n])
    (mono (u := fun _ => 0) G0 n), mono TG⟩ n
  refine ⟨G, C, hC, fun n => ?_, G0, fun n => ?_⟩
  --> n : Z3  ⊢ Lp G n = if n = 0 then 4 * Real.pi else 0
  · have h1 := TG n; have h2 := GT n
    --> h1 : T G n ≤ G n;  h2 : G n ≤ T G n
    simp only [T] at h1 h2; change _ = f n; /-> h1 : G n + (f n - Lp G n) / 6 ≤ G n;  h2 : G n ≤ G n + (f n - Lp G n) / 6  ⊢ Lp G n = f n -/ linarith
  --> n : Z3
  · calc _ ≤ C * (1 / √(nr n ^ 2 + 16)) * √(nr n ^ 2 + 16) :=
          mul_le_mul (Gle u0 n) (Real.le_sqrt_of_sq_le (by linarith)) (nr_nonneg n) (by positivity)
      _ = _ := by field_simp

def GG : Z3 → ℝ := exists_G.choose
lemma Lp_GG (n) : Lp GG n = if n = 0 then 4 * Real.pi else 0 := exists_G.choose_spec.choose_spec.2.1 n
lemma Lp_GG' {n} (h : 0 < nr n) : Lp GG n = 0 := by rw [Lp_GG, if_neg]; rintro rfl; /-> h : 0 < nr 0  ⊢ False -/ simp at h
lemma GG_nonneg (n) : 0 ≤ GG n := exists_G.choose_spec.choose_spec.2.2.1 n
lemma GG_le : ∃ C > 0, ∀ n r, 0 < r → r ≤ nr n → GG n ≤ C / r := by
  obtain ⟨C, h0, -, -, h⟩ := exists_G.choose_spec
  --> C : ℝ;  h0 : 0 < C;  h : ∀ (n : Z3), exists_G.choose n * nr n ≤ C
  exact ⟨C, h0, fun n r r0 hr => (le_div_iff₀ r0).2
    ((mul_le_mul_of_nonneg_left hr (GG_nonneg n)).trans (h n))⟩

lemma ball_bound {u : Z3 → ℝ} {R F M : ℝ} (h1 : ∀ n, nr n ≤ R → |Lp u n| ≤ F)
    (h2 : ∀ n, R < nr n → |u n| ≤ M) (n) (hn : nr n ≤ R) : |u n| ≤ M + F * (R + 1) ^ 2 := by
  have F0 := (abs_nonneg _).trans (h1 n hn)
  --> F0 : 0 ≤ F
  have key (c : ℝ) (hc : ∀ x, c * x ≤ |x|) := mp (ball R) (fun n => c * u n)
    (fun n => M + F * (R + 1) ^ 2 - F * nr n ^ 2) (fun n hn => by
      --> hn✝ : nr n✝ ≤ R;  c : ℝ;  hc : ∀ (x : ℝ), c * x ≤ |x|;  hn : n ∈ ball R
      --> ⊢ Lp (fun n => c * u n) n ≤ Lp (fun n => M + F * (R + 1) ^ 2 - F * nr n ^ 2) n
      simp only [Lp_sub, Lp_const, Lp_mul, Lp_sq]; /-> ⊢ c * Lp u n ≤ 0 - F * -6 -/ linarith [hc (Lp u n), h1 n (mem_ball.1 hn)])
    (fun n hn m hm adj => by
      --> hn✝ : nr n✝ ≤ R;  c : ℝ;  hc : ∀ (x : ℝ), c * x ≤ |x|;  hn : n ∈ ball R;  m : Z3;  hm : m ∉ ball R
      --> adj : Adj n m  ⊢ c * u m ≤ M + F * (R + 1) ^ 2 - F * nr m ^ 2
      have := adj.le 0
      --> this : nr (m - 0) ≤ nr (n - 0) + 1
      simp at hn hm this
      --> hn : nr n ≤ R;  hm : R < nr m;  this : nr m ≤ nr n + 1
      have : F * nr m ^ 2 ≤ F * (R + 1) ^ 2 := by gcongr; /-> ⊢ 0 ≤ nr m -/ exacts [nr_nonneg m, by linarith]
      linarith [h2 m hm, hc (u m)]) n (mem_ball.2 hn)
  --> key : ∀ (c : ℝ), (∀ (x : ℝ), c * x ≤ |x|) → c * u n ≤ M + F * (R + 1) ^ 2 - F * nr n ^ 2
  have := key 1 (by simp [le_abs_self]); have := key (-1) (by simp [neg_le_abs])
  --> this✝ : 1 * u n ≤ M + F * (R + 1) ^ 2 - F * nr n ^ 2
  --> this : -1 * u n ≤ M + F * (R + 1) ^ 2 - F * nr n ^ 2
  have : 0 ≤ F * nr n ^ 2 := by positivity
  rw [abs_le]; /-> ⊢ -(M + F * (R + 1) ^ 2) ≤ u n ∧ u n ≤ M + F * (R + 1) ^ 2 -/ constructor <;> linarith

lemma of_scale {P : Z3 → Prop} (h : ∀ᶠ ε in 𝓝[>] 0, ∀ n, ε * nr n = 1 → P n) :
    ∀ᶠ R in atTop, ∀ n, R ≤ nr n → P n := by
  filter_upwards [eventually_forall_ge_atTop.2 (tendsto_inv_atTop_nhdsGT_zero.eventually h), eventually_gt_atTop 0]
    with R h h0 n hn
  --> R : ℝ;  h : ∀ (y : ℝ), R ≤ y → ∀ (n : Z3), y⁻¹ * nr n = 1 → P n;  h0 : 0 < R;  n : Z3;  hn : R ≤ nr n
  exact h _ hn n (inv_mul_cancel₀ (by linarith))

lemma llt1 {η : ℝ} (hη : 0 < η) : ∀ᶠ R in atTop, ∀ n, R ≤ nr n → |GG n * nr n - 1| ≤ η := by
  obtain ⟨C, C0, hC⟩ := GG_le
  --> C : ℝ;  C0 : C > 0;  hC : ∀ (n : Z3) (r : ℝ), 0 < r → r ≤ nr n → GG n ≤ C / r
  obtain ⟨a, a0, a1, a2⟩ := (ev_pos.and ((ev_small 10 hη).and (ev_small 2 one_pos))).exists
  --> a : ℝ;  a0 : 0 < a;  a1 : a * 10 < η;  a2 : a * 2 < 1
  obtain ⟨δ, d0, d1, d2⟩ := (ev_pos.and ((ev_small 4 one_pos).and (ev_small (78 * C) a0))).exists
  --> δ : ℝ;  d0 : 0 < δ;  d1 : δ * 4 < 1;  d2 : δ * (78 * C) < a
  obtain ⟨A, c, hA, z1, z2, -, lo, -⟩ := bump (a := δ / 4) (a' := δ / 2) (b' := 3 * δ / 4) (b := δ)
    (by linarith) (by linarith) (by linarith) (by linarith)
  --> A : ℝ → ℝ;  c : Continuous A;  hA : ∀ (r : ℝ), 0 ≤ A r ∧ A r ≤ 1;  z1 : ∀ r ≤ δ / 4, A r = 0
  --> z2 : ∀ (r : ℝ), δ ≤ r → A r = 0;  lo : ((3 * δ / 4) ^ 3 - (δ / 2) ^ 3) / 3 ≤ mom A 2 δ
  have I0 : 0 < mom A 2 δ := lt_of_lt_of_le (by ring_nf; positivity) lo
  have rie := riemann c d0.le z2 hA
  --> rie : Tendsto (fun ε => ∑ n ∈ ball (δ / ε), ε ^ 3 * A (ε * nr n)) (𝓝[>] 0) (𝓝 (4 * Real.pi * mom A 2 δ))
  obtain ⟨J, hJ⟩ : ∃ J, J = 4 * Real.pi * mom A 2 δ := ⟨_, rfl⟩
  have J0 : 0 < J := by rw [hJ]; /-> ⊢ 0 < 4 * Real.pi * mom A 2 δ -/ positivity
  rw [← hJ] at rie
  --> rie : Tendsto (fun ε => ∑ n ∈ ball (δ / ε), ε ^ 3 * A (ε * nr n)) (𝓝[>] 0) (𝓝 J)
  obtain ⟨R, R0, R1, R2⟩ := ((eventually_gt_atTop (0 : ℝ)).and
    ((eventually_ge_atTop (2 * C / a)).and (eventually_ge_atTop (1 / a)))).exists
  --> R : ℝ;  R0 : 0 < R;  R1 : 2 * C / a ≤ R;  R2 : 1 / a ≤ R
  obtain ⟨b, b0, b1⟩ := exists_pos_mul_lt (mul_pos J0 a0) (4 * Real.pi * (R + 2) ^ 2)
  --> b : ℝ;  b0 : 0 < b;  b1 : 4 * Real.pi * (R + 2) ^ 2 * b < J * a
  apply of_scale
  --> ⊢ ∀ᶠ (ε : ℝ) in 𝓝[>] 0, ∀ (n : Z3), ε * nr n = 1 → |GG n * nr n - 1| ≤ η
  filter_upwards [ev_pos, ev_small 160 one_pos, Lp_pot c (by linarith) z1 (R + 1) b0,
    Metric.tendsto_nhds.1 rie _ (mul_pos J0 a0)] with ε e0 e1 hL hZ n hn
  --> ε : ℝ;  e0 : 0 < ε;  e1 : ε * 160 < 1
  --> hL : ∀ (n : Z3), ε * nr n ≤ R + 1 → |Lp (fun n => pot A (ε * nr n)) n + ε ^ 2 * A (ε * nr n)| ≤ b * ε ^ 2
  --> hZ : dist (∑ n ∈ ball (δ / ε), ε ^ 3 * A (ε * nr n)) J < J * a;  n : Z3;  hn : ε * nr n = 1
  have N1 : 160 ≤ nr n := by nlinarith
  have eN : ε = 1 / nr n := by field_simp; /-> ⊢ ε * nr n = 1 -/ exact hn
  rw [Real.dist_eq, abs_lt] at hZ
  --> hZ : -(J * a) < ∑ n ∈ ball (δ / ε), ε ^ 3 * A (ε * nr n) - J ∧ ∑ n ∈ ball (δ / ε), ε ^ 3 * A (ε * nr n) - J < J * a
  generalize eZ : ∑ n ∈ ball (δ / ε), ε ^ 3 * A (ε * nr n) = Z at hZ
  --> Z : ℝ;  eZ : ∑ n ∈ ball (δ / ε), ε ^ 3 * A (ε * nr n) = Z;  hZ : -(J * a) < Z - J ∧ Z - J < J * a
  have w0 m : 0 ≤ ε ^ 3 * A (ε * nr m) := mul_nonneg (by positivity) (hA _).1
  let V (x : Z3) := ∑ m ∈ ball (δ / ε), ε ^ 3 * A (ε * nr m) * (GG (x - m) / ε)
  let F (x : Z3) := 4 * Real.pi * (mom A 1 δ - pot A (ε * nr x))
  have hF x (hx : δ ≤ ε * nr x) : F x = J / (ε * nr x) := by
    simp only [F, pot, mom_top c z2 _ hx, hJ]; /-> ⊢ 4 * Real.pi * (mom A 1 δ - (mom A 1 δ - mom A 2 δ / (ε * nr x))) = 4 * Real.pi * mom A 2 δ / (ε * nr x) -/ ring
  have LV x : Lp V x = 4 * Real.pi * (ε ^ 2 * A (ε * nr x)) := by
    simp only [V, Lp_sum, Lp_mul, Lp_div, Lp_shift GG, Lp_GG, sub_eq_zero, ite_div, mul_ite, zero_div,
      mul_zero, sum_ite_eq, mem_ball, le_div_iff₀' e0]
    --> ⊢ (if ε * nr x ≤ δ then ε ^ 3 * A (ε * nr x) * (4 * Real.pi / ε) else 0) = 4 * Real.pi * (ε ^ 2 * A (ε * nr x))
    split_ifs with h
    --> h : ε * nr x ≤ δ  ⊢ ε ^ 3 * A (ε * nr x) * (4 * Real.pi / ε) = 4 * Real.pi * (ε ^ 2 * A (ε * nr x))
    · field_simp
    --> h : ¬ε * nr x ≤ δ  ⊢ 0 = 4 * Real.pi * (ε ^ 2 * A (ε * nr x))
    · simp [z2 _ (not_le.1 h).le]
  have h1 := ball_bound (u := fun x => V x - F x) (R := (R + 1) / ε) (F := 4 * Real.pi * (b * ε ^ 2))
    (M := J * a) (fun x hx => ?_) (fun x hx => ?_) n (by rw [le_div_iff₀' e0]; /-> ⊢ ε * nr n ≤ R + 1 -/ linarith)
  rotate_left
  --> x : Z3;  hx : nr x ≤ (R + 1) / ε  ⊢ |Lp (fun x => V x - F x) x| ≤ 4 * Real.pi * (b * ε ^ 2)
  · rw [le_div_iff₀' e0] at hx
    --> hx : ε * nr x ≤ R + 1
    rw [Lp_sub, LV]
    --> ⊢ |4 * Real.pi * (ε ^ 2 * A (ε * nr x)) - Lp F x| ≤ 4 * Real.pi * (b * ε ^ 2)
    simp only [F, Lp_mul, Lp_sub, Lp_const]
    --> ⊢ |… - 4 * Real.pi * (0 - Lp (fun n => pot A (ε * nr n)) x)| ≤ 4 * Real.pi * (b * ε ^ 2)
    rw [← mul_sub, abs_mul, abs_of_pos (by positivity), zero_sub, sub_neg_eq_add, add_comm]
    --> ⊢ 4 * Real.pi * |Lp (fun n => pot A (ε * nr n)) x + ε ^ 2 * A (ε * nr x)| ≤ 4 * Real.pi * (b * ε ^ 2)
    gcongr; /-> ⊢ |Lp (fun n => pot A (ε * nr n)) x + ε ^ 2 * A (ε * nr x)| ≤ b * ε ^ 2 -/ exact hL x hx
  --> x : Z3;  hx : (R + 1) / ε < nr x  ⊢ |V x - F x| ≤ J * a
  · rw [div_lt_iff₀' e0] at hx
    --> hx : R + 1 < ε * nr x
    have v0 : 0 ≤ V x := sum_nonneg fun m _ => mul_nonneg (w0 m) (div_nonneg (GG_nonneg _) e0.le)
    have v1 : V x ≤ Z * (a / 2) := by
      rw [← eZ, sum_mul]
      --> ⊢ V x ≤ ∑ i ∈ ball (δ / ε), ε ^ 3 * A (ε * nr i) * (a / 2)
      refine sum_le_sum fun m hm => mul_le_mul_of_nonneg_left ?_ (w0 m)
      --> m : Z3;  hm : m ∈ ball (δ / ε)  ⊢ GG (x - m) / ε ≤ a / 2
      rw [mem_ball, le_div_iff₀' e0] at hm
      --> hm : ε * nr m ≤ δ
      have := nr_tri x m 0; simp only [sub_zero] at this
      --> this : nr x ≤ nr (x - m) + nr m
      grw [hC (x - m) (R / ε) (by positivity) (by rw [div_le_iff₀' e0]; /-> ⊢ R ≤ ε * nr (x - m) -/ nlinarith)]
      --> ⊢ C / (R / ε) / ε ≤ a / 2
      rw [div_le_iff₀ a0] at R1; field_simp; /-> R1 : 2 * C ≤ R * a  ⊢ C * 2 ≤ R * a -/ linarith
    have f0 : 0 ≤ J / (ε * nr x) := div_nonneg J0.le (by linarith)
    have f1 : J / (ε * nr x) ≤ J / (1 / a) := by gcongr; /-> ⊢ 1 / a ≤ ε * nr x -/ linarith
    rw [one_div, div_inv_eq_mul] at f1
    --> f1 : J / (ε * nr x) ≤ J * a
    rw [hF x (by linarith), abs_le]
    --> ⊢ -(J * a) ≤ V x - J / (ε * nr x) ∧ V x - J / (ε * nr x) ≤ J * a
    have : Z ≤ 2 * J := by nlinarith
    constructor <;> nlinarith
  --> h1 : |V n - F n| ≤ J * a + 4 * Real.pi * (b * ε ^ 2) * ((R + 1) / ε + 1) ^ 2
  have h2 : 4 * Real.pi * (b * ε ^ 2) * ((R + 1) / ε + 1) ^ 2 ≤ J * a :=
    calc _ = 4 * Real.pi * (R + 1 + ε) ^ 2 * b := by field_simp
      _ ≤ _ := le_trans (by gcongr _ * ?_ ^ 2 * _; linarith) b1.le
  have lip := lipschitz GG n (R := δ * nr n) (K := 26 * C / nr n ^ 2) fun m k hm => by
    --> m : Z3;  k : Fin 3;  hm : nr m ≤ δ * nr n  ⊢ |GG (n + m + ee k) - GG (n + m)| ≤ 26 * C / nr n ^ 2
    refine (brandt GG (n + m) k (R := nr n / 8) (M := C / (nr n / 2)) (F := 0) (a := 0) (b := 0)
      (by linarith) fun x hx => ?_).trans (by field_simp; /-> ⊢ 1.6 * C * 2 * 8 ^ 2 + nr n ^ 3 * 0.3 * 0 ≤ C * 8 * 26 -/ linarith)
    --> x : Z3;  hx : nr (x - (n + m)) ≤ nr n / 8 + 1
    --> ⊢ 0 ≤ GG x ∧ GG x ≤ 0 + C / (nr n / 2) ∧ 0 ≤ Lp GG x ∧ Lp GG x ≤ 0 + 0
    have : nr n / 2 ≤ nr x := by
      have := nr_tri (n + m) x 0; simp only [sub_zero] at this
      --> this : nr (n + m) ≤ nr (n + m - x) + nr x
      nlinarith [nr_add' n m, nr_comm x (n + m)]
    simp only [Lp_GG' (show 0 < nr x by linarith), zero_add]
    --> ⊢ 0 ≤ GG x ∧ GG x ≤ C / (nr n / 2) ∧ 0 ≤ 0 ∧ 0 ≤ 0
    exact ⟨GG_nonneg x, hC x _ (by linarith) this, le_rfl, le_rfl⟩
  --> lip : ∀ (m : Z3), nr m ≤ δ * nr n → |GG (n + m) - GG n| ≤ 3 * (δ * nr n) * (26 * C / nr n ^ 2)
  have h3 : |V n - Z * (GG n * nr n)| ≤ Z * a := by
    rw [← eZ, sum_mul, sum_mul, ← sum_sub_distrib]
    --> ⊢ |∑ x ∈ ball (δ / ε), (ε ^ 3 * A (ε * nr x) * (GG (n - x) / ε) - ε ^ 3 * A (ε * nr x) * (GG n * nr n))| ≤ ∑ i ∈ ball (δ / ε), ε ^ 3 * A (ε * nr i) * a
    refine (abs_sum_le_sum_abs _ _).trans (sum_le_sum fun m hm => ?_)
    --> m : Z3;  hm : m ∈ ball (δ / ε)
    --> ⊢ |ε ^ 3 * A (ε * nr m) * (GG (n - m) / ε) - ε ^ 3 * A (ε * nr m) * (GG n * nr n)| ≤ ε ^ 3 * A (ε * nr m) * a
    rw [← mul_sub, abs_mul, abs_of_nonneg (w0 m)]
    --> ⊢ ε ^ 3 * A (ε * nr m) * |GG (n - m) / ε - GG n * nr n| ≤ ε ^ 3 * A (ε * nr m) * a
    refine mul_le_mul_of_nonneg_left ?_ (w0 m)
    --> ⊢ |GG (n - m) / ε - GG n * nr n| ≤ a
    rw [eN, one_div, div_inv_eq_mul] at hm ⊢
    --> hm : m ∈ ball (δ * nr n)  ⊢ |GG (n - m) * nr n - GG n * nr n| ≤ a
    rw [← sub_mul, abs_mul, abs_of_nonneg (nr_nonneg n), sub_eq_add_neg n]
    --> ⊢ |GG (n + -m) - GG n| * nr n ≤ a
    grw [lip (-m) (by simpa using hm)]
    --> ⊢ 3 * (δ * nr n) * (26 * C / nr n ^ 2) * nr n ≤ a
    field_simp; /-> ⊢ 3 * δ * 26 * C ≤ a -/ linarith
  rw [hF n (by linarith), hn, div_one] at h1
  --> h1 : |V n - J| ≤ J * a + 4 * Real.pi * (b * ε ^ 2) * ((R + 1) / ε + 1) ^ 2
  rw [abs_le] at h1 h3 ⊢
  --> h1 : -(J * a + …) ≤ V n - J ∧ V n - J ≤ J * a + 4 * Real.pi * (b * ε ^ 2) * ((R + 1) / ε + 1) ^ 2
  --> h3 : -(Z * a) ≤ V n - Z * (GG n * nr n) ∧ V n - Z * (GG n * nr n) ≤ Z * a
  --> ⊢ -η ≤ GG n * nr n - 1 ∧ GG n * nr n - 1 ≤ η
  have Z1 : J / 2 ≤ Z := by nlinarith
  have Z2 := mul_le_mul_of_nonneg_right Z1 a0.le
  --> Z2 : J / 2 * a ≤ Z * a
  have Z0 : 0 < Z := by linarith
  have Z3 := mul_lt_mul_of_pos_left a1 Z0
  --> Z3 : Z * (a * 10) < Z * η
  constructor <;> refine le_of_mul_le_mul_left ?_ Z0 <;> linarith [mul_pos Z0 a0]

lemma llt2 {η : ℝ} (hη : 0 < η) : ∀ᶠ R in atTop, ∀ n, R ≤ nr n →
    ‖nr n ^ 2 • grad GG n + (1 / nr n) • emb n‖ ≤ η := by
  obtain ⟨a, a0, a1⟩ := exists_pos_mul_lt hη 100
  --> a : ℝ;  a0 : 0 < a;  a1 : 100 * a < η
  obtain ⟨A, c, hA, z1, z2, -, lo, -⟩ := bump (a := 1 / 8) (a' := 1 / 4) (b' := 3 / 8) (b := 1 / 2)
    (by linarith) (by linarith) (by linarith) (by linarith)
  --> A : ℝ → ℝ;  c : Continuous A;  hA : ∀ (r : ℝ), 0 ≤ A r ∧ A r ≤ 1;  z1 : ∀ r ≤ 1 / 8, A r = 0
  --> z2 : ∀ (r : ℝ), 1 / 2 ≤ r → A r = 0;  lo : ((3 / 8) ^ 3 - (1 / 4) ^ 3) / 3 ≤ mom A 2 (1 / 2)
  have I0 : 0 < mom A 2 (1 / 2) := lt_of_lt_of_le (by norm_num) lo
  obtain ⟨R, hR⟩ := (llt1 a0).exists
  --> R : ℝ;  hR : ∀ (n : Z3), R ≤ nr n → |GG n * nr n - 1| ≤ a
  obtain ⟨d, d0, hd⟩ := Metric.continuousAt_iff.1 (show ContinuousAt
    (fun p : ℝ × ℝ => 2 / (p.1 * p.2 * (p.1 + p.2))) (1, 1) by fun_prop (disch := norm_num)) a a0
  --> d : ℝ;  d0 : d > 0
  --> hd : ∀ ⦃x : ℝ × ℝ⦄, dist x (1, 1) < d → dist (2 / (x.1 * x.2 * (x.1 + x.2))) (2 / ((1, 1).1 * (1, 1).2 * ((1, 1).1 + (1, 1).2))) < a
  apply of_scale
  --> ⊢ ∀ᶠ (ε : ℝ) in 𝓝[>] 0, ∀ (n : Z3), ε * nr n = 1 → ‖nr n ^ 2 • grad GG n + (1 / nr n) • emb n‖ ≤ η
  filter_upwards [ev_pos, ev_small 160 one_pos, ev_small (2 * R) one_pos, ev_small 1 d0,
    Lp_pot c (by linarith) z1 2 (mul_pos a0 I0)] with ε e0 e1 e2 e3 hL n hn
  --> ε : ℝ;  e0 : 0 < ε;  e1 : ε * 160 < 1;  e2 : ε * (2 * R) < 1;  e3 : ε * 1 < d
  --> hL : ∀ (n : Z3), ε * nr n ≤ 2 → |Lp (fun n => pot A (ε * nr n)) n + ε ^ 2 * A (ε * nr n)| ≤ a * mom A 2 (1 / 2) * ε ^ 2
  --> n : Z3;  hn : ε * nr n = 1
  have N1 : 160 ≤ nr n := by nlinarith
  have eN : nr n = 1 / ε := by field_simp; /-> ⊢ nr n * ε = 1 -/ linarith
  let F (x : Z3) := (mom A 1 (1 / 2) - pot A (ε * nr x)) / mom A 2 (1 / 2)
  have hF x (hx : 1 / 2 ≤ ε * nr x) : F x = 1 / (ε * nr x) := by
    simp only [F, pot, mom_top c z2 _ hx, sub_sub_cancel]; /-> ⊢ mom A 2 (1 / 2) / (ε * nr x) / mom A 2 (1 / 2) = 1 / (ε * nr x) -/ rw [div_right_comm, div_self I0.ne']
  have near x : |ε * nr x - 1| ≤ ε * nr (x - n) := by
    rw [← hn, ← mul_sub, abs_mul, abs_of_pos e0]; gcongr; /-> ⊢ |nr x - nr n| ≤ nr (x - n) -/ simp [nr, abs_norm_sub_norm_le]
  have h1 := brandt_grad (fun x => GG x / ε - F x) n (R := nr n / 4) (M := 4 * a) (a := -2 * a)
    (F := 2 * a * ε ^ 2) (b := -a * ε ^ 2) (by linarith) fun x hx => by
      --> x : Z3;  hx : nr (x - n) ≤ nr n / 4 + 2
      --> ⊢ -2 * a ≤ GG x / ε - F x ∧ GG x / ε - F x ≤ -2 * a + 4 * a ∧ -a * ε ^ 2 ≤ Lp (fun x => GG x / ε - F x) x ∧ Lp (fun x => GG x / ε - F x) x ≤ -a * ε ^ 2 + 2 * a * ε ^ 2
      have x1 : |ε * nr x - 1| ≤ 1 / 2 := (near x).trans (by nlinarith)
      rw [abs_le] at x1
      --> x1 : -(1 / 2) ≤ ε * nr x - 1 ∧ ε * nr x - 1 ≤ 1 / 2
      have x0 : 0 < nr x := by nlinarith
      have g1 : |GG x / ε - F x| ≤ a / (1 / 2) := by
        rw [hF x (by linarith), show GG x / ε - 1 / (ε * nr x) = (GG x * nr x - 1) / (ε * nr x) by field_simp,
          abs_div, abs_of_pos (mul_pos e0 x0)]
        --> ⊢ |GG x * nr x - 1| / (ε * nr x) ≤ a / (1 / 2)
        gcongr
        --> ⊢ |GG x * nr x - 1| ≤ a
        exacts [hR x (by nlinarith), by linarith]
      have g2 : |Lp (fun x => GG x / ε - F x) x| ≤ a * ε ^ 2 := by
        have := hL x (by linarith)
        --> this : |Lp (fun n => pot A (ε * nr n)) x + ε ^ 2 * A (ε * nr x)| ≤ a * mom A 2 (1 / 2) * ε ^ 2
        rw [z2 _ (by linarith), mul_zero, add_zero] at this
        --> this : |Lp (fun n => pot A (ε * nr n)) x| ≤ a * mom A 2 (1 / 2) * ε ^ 2
        simp only [F, Lp_sub, Lp_div, Lp_const, Lp_GG' x0, zero_div, zero_sub, abs_neg, abs_div,
          abs_of_pos I0, div_le_iff₀ I0]
        --> ⊢ |Lp (fun n => pot A (ε * nr n)) x| ≤ a * ε ^ 2 * mom A 2 (1 / 2)
        linarith
      rw [abs_le] at g1 g2
      --> g1 : -(a / (1 / 2)) ≤ GG x / ε - F x ∧ GG x / ε - F x ≤ a / (1 / 2)
      --> g2 : -(a * ε ^ 2) ≤ Lp (fun x => GG x / ε - F x) x ∧ Lp (fun x => GG x / ε - F x) x ≤ a * ε ^ 2
      refine ⟨?_, ?_, ?_, ?_⟩ <;> linarith
  --> h1 : ‖grad (fun x => GG x / ε - F x) n‖ ≤ 7 / 4 * (1.6 * (4 * a) / (nr n / 4) + 0.3 * (2 * a * ε ^ 2) * (nr n / 4))
  have h2 : ‖nr n • grad F n + (1 / nr n) • emb n‖ ≤ 7 / 4 * a := norm_le3 fun k => by
    --> k : Fin 3  ⊢ |(nr n • grad F n + (1 / nr n) • emb n).ofLp k| ≤ a
    have p := near (n + ee k); have q := near (n - ee k)
    --> p : |ε * nr (n + ee k) - 1| ≤ ε * nr (n + ee k - n)
    --> q : |ε * nr (n - ee k) - 1| ≤ ε * nr (n - ee k - n)
    simp only [add_sub_cancel_left, sub_sub_cancel_left, nr_neg, nr_ee] at p q
    --> p : |ε * nr (n + ee k) - 1| ≤ ε * 1;  q : |ε * nr (n - ee k) - 1| ≤ ε * 1
    have h := hd (x := (ε * nr (n + ee k), ε * nr (n - ee k))) (max_lt (p.trans_lt e3) (q.trans_lt e3))
    --> h : dist (2 / ((ε * nr (n + ee k), ε * nr (n - ee k)).1 * (ε * nr (n + ee k), ε * nr (n - ee k)).2 * ((ε * nr (n + ee k), ε * nr (n - ee k)).1 + (ε * nr (n + ee k), ε * nr (n - ee k)).2))) (2 / ((1, 1).1 * (1, 1).2 * ((1, 1).1 + (1, 1).2))) < a
    have e : (n k : ℝ) = ((ε * nr (n + ee k)) ^ 2 - (ε * nr (n - ee k)) ^ 2) / (4 * ε ^ 2) := by
      rw [mul_pow, mul_pow, nr_pe, nr_me]; field_simp; /-> ⊢ ↑(n k) * 4 = nr n ^ 2 + ↑(n k) * 2 + 1 - (nr n ^ 2 - ↑(n k) * 2 + 1) -/ ring
    have k1 : |ε * n k| ≤ 1 := by rw [← hn, abs_mul, abs_of_pos e0]; gcongr; /-> ⊢ |↑(n k)| ≤ nr n -/ exact coord_le n k
    rw [abs_le] at p q
    --> p : -(ε * 1) ≤ ε * nr (n + ee k) - 1 ∧ ε * nr (n + ee k) - 1 ≤ ε * 1
    --> q : -(ε * 1) ≤ ε * nr (n - ee k) - 1 ∧ ε * nr (n - ee k) - 1 ≤ ε * 1
    simp only [PiLp.add_apply, PiLp.smul_apply, smul_eq_mul, grad_apply, emb_apply]
    --> ⊢ |nr n * ((F (n + ee k) - F (n - ee k)) / 2) + 1 / nr n * ↑(n k)| ≤ a
    rw [hF _ (by linarith), hF _ (by linarith), eN]
    --> ⊢ |1 / ε * ((1 / (ε * nr (n + ee k)) - 1 / (ε * nr (n - ee k))) / 2) + 1 / (1 / ε) * ↑(n k)| ≤ a
    generalize ε * nr (n + ee k) = u at *
    --> u : ℝ;  p : -(ε * 1) ≤ u - 1 ∧ u - 1 ≤ ε * 1
    --> h : dist (2 / ((u, ε * nr (n - ee k)).1 * (u, ε * nr (n - ee k)).2 * ((u, ε * nr (n - ee k)).1 + (u, ε * nr (n - ee k)).2))) … < a
    --> e : ↑(n k) = (u ^ 2 - (ε * nr (n - ee k)) ^ 2) / (4 * ε ^ 2)
    --> ⊢ |1 / ε * ((1 / u - 1 / (ε * nr (n - ee k))) / 2) + 1 / (1 / ε) * ↑(n k)| ≤ a
    generalize ε * nr (n - ee k) = v at *
    --> v : ℝ;  q : -(ε * 1) ≤ v - 1 ∧ v - 1 ≤ ε * 1
    --> h : dist (2 / ((u, v).1 * (u, v).2 * ((u, v).1 + (u, v).2))) … < a
    --> e : ↑(n k) = (u ^ 2 - v ^ 2) / (4 * ε ^ 2)
    --> ⊢ |1 / ε * ((1 / u - 1 / v) / 2) + 1 / (1 / ε) * ↑(n k)| ≤ a
    have u0 : 0 < u := by linarith
    have v0 : 0 < v := by linarith
    rw [dist_comm, Real.dist_eq] at h
    --> h : |2 / ((1, 1).1 * (1, 1).2 * ((1, 1).1 + (1, 1).2)) - 2 / ((u, v).1 * (u, v).2 * ((u, v).1 + (u, v).2))| < a
    have := mul_le_mul k1 h.le (abs_nonneg _) zero_le_one
    --> this : |ε * ↑(n k)| * |2 / ((1, 1).1 * (1, 1).2 * ((1, 1).1 + (1, 1).2)) - 2 / ((u, v).1 * (u, v).2 * ((u, v).1 + (u, v).2))| ≤ 1 * a
    rw [← abs_mul, one_mul a] at this
    --> this : |ε * ↑(n k) * (… - …)| ≤ a
    refine le_trans (le_of_eq ?_) this
    --> ⊢ … = |ε * ↑(n k) * (2 / ((1, 1).1 * (1, 1).2 * ((1, 1).1 + (1, 1).2)) - 2 / ((u, v).1 * (u, v).2 * ((u, v).1 + (u, v).2)))|
    congr 1; rw [e]; field_simp; /-> ⊢ ((v - u) * 4 + u * v * 2 * (u ^ 2 - v ^ 2)) * (1 + 1) * (u + v) = 2 ^ 2 * (u ^ 2 - v ^ 2) * (u * v * (u + v) - (1 + 1)) -/ ring
  have e : nr n ^ 2 • grad GG n + (1 / nr n) • emb n =
      nr n • grad (fun x => GG x / ε - F x) n + (nr n • grad F n + (1 / nr n) • emb n) := by
    ext k; simp [eN]; /-> k : Fin 3  ⊢ (ε ^ 2)⁻¹ * ((GG (n + ee k) - GG (n - ee k)) / 2) + ε * ↑(n k) = ε⁻¹ * ((GG (n + ee k) / ε - F (n + ee k) - (GG (n - ee k) / ε - F (n - ee k))) / 2) + (ε⁻¹ * ((F (n + ee k) - F (n - ee k)) / 2) + ε * ↑(n k)) -/ ring
  rw [e]
  --> ⊢ ‖nr n • grad (fun x => GG x / ε - F x) n + (nr n • grad F n + (1 / nr n) • emb n)‖ ≤ η
  grw [norm_add_le, h2, norm_smul_of_nonneg (nr_nonneg n), h1]
  --> ⊢ nr n * (7 / 4 * (1.6 * (4 * a) / (nr n / 4) + 0.3 * (2 * a * ε ^ 2) * (nr n / 4))) + 7 / 4 * a ≤ η
  rw [eN]; field_simp; /-> ⊢ 7 * a * (4 ^ 3 * 1.6 + 0.3 * 2 + 4) ≤ 4 ^ 2 * η -/ linarith

/-- `g` is within a factor `t` of `1 / r`, for `r ≥ s0`, on the lattice of spacing `ε`. -/
structure Good (t s0 ε : ℝ) (g : Z3 → ℝ) : Prop where
  e0 : 0 < ε
  t1 : 1 < t
  es : ε * 100 < s0
  s1 : s0 ≤ 1 / 2
  lap : ∀ n, Lp g n = if n = 0 then 4 * Real.pi / ε else 0
  nn : ∀ n, 0 ≤ g n
  up : ∀ n s, s0 ≤ s → s ≤ ε * nr n + 4 * ε → g n ≤ t / s
  lo : ∀ n s, s0 ≤ s → ε * nr n ≤ s + 4 * ε → 1 / (t * s) ≤ g n
  gr1 : ∀ n, 1 - ε ≤ ε * nr n → ε * nr n ≤ 1 → ‖grad g n + ε ^ 2 • emb n‖ ≤ ε * (t - 1)
  gr2 : ∀ n, s0 ≤ ε * nr n → ‖(1 / ε) • grad g n + (1 / (ε * nr n) ^ 3) • ε • emb n‖ ≤ (t - 1) / (ε * nr n) ^ 2

lemma good {t s0 : ℝ} (t1 : 1 < t) (h0 : 0 < s0) (s1 : s0 ≤ 1 / 2) :
    ∀ᶠ ε in 𝓝[>] 0, Good t s0 ε (fun n => GG n / ε) := by
  obtain ⟨a, a0, a1, a2⟩ := (ev_pos.and ((ev_small 2 one_pos).and (ev_small (10 * t) (sub_pos.2 t1)))).exists
  --> a : ℝ;  a0 : 0 < a;  a1 : a * 2 < 1;  a2 : a * (10 * t) < t - 1
  obtain ⟨R, R0, H1, H2⟩ := ((eventually_gt_atTop 0).and ((llt1 a0).and (llt2 a0))).exists
  --> R : ℝ;  R0 : 0 < R;  H1 : ∀ (n : Z3), R ≤ nr n → |GG n * nr n - 1| ≤ a
  --> H2 : ∀ (n : Z3), R ≤ nr n → ‖nr n ^ 2 • grad GG n + (1 / nr n) • emb n‖ ≤ a
  filter_upwards [ev_pos, ev_small 100 h0, ev_small (R + 4) h0, ev_small 5 (mul_pos a0 h0)] with ε e0 e1 e2 e3
  --> ε : ℝ;  e0 : 0 < ε;  e1 : ε * 100 < s0;  e2 : ε * (R + 4) < s0;  e3 : ε * 5 < a * s0
  have a3 : 10 * a ≤ t - 1 := by nlinarith
  have gd n : grad (fun n => GG n / ε) n = (1 / ε) • grad GG n := by ext k; simp; /-> k : Fin 3  ⊢ (GG (n + ee k) / ε - GG (n - ee k) / ε) / 2 = ε⁻¹ * ((GG (n + ee k) - GG (n - ee k)) / 2) -/ ring
  refine ⟨e0, t1, e1, s1, fun n => by simp [Lp_div, Lp_GG, ite_div], fun n => div_nonneg (GG_nonneg n) e0.le,
    fun n s hs hn => ?_, fun n s hs hn => ?_, fun n h1 h2 => ?_, fun n hn => ?_⟩
  --> n : Z3;  s : ℝ;  hs : s0 ≤ s;  hn : s ≤ ε * nr n + 4 * ε  ⊢ GG n / ε ≤ t / s
  · have h := (abs_le.1 (H1 n (by nlinarith))).2
    --> h : GG n * nr n - 1 ≤ a
    have h2 : s * (1 - a) ≤ ε * nr n := by nlinarith
    rw [div_le_div_iff₀ e0 (by linarith)]
    --> ⊢ GG n * s ≤ t * ε
    refine le_of_mul_le_mul_right ?_ (show 0 < 1 - a by linarith)
    --> ⊢ GG n * s * (1 - a) ≤ t * ε * (1 - a)
    have h3 : 1 + a ≤ t * (1 - a) := by linarith
    linear_combination mul_le_mul_of_nonneg_left h2 (GG_nonneg n) + ε * h + ε * h3
  --> n : Z3;  s : ℝ;  hs : s0 ≤ s;  hn : ε * nr n ≤ s + 4 * ε  ⊢ 1 / (t * s) ≤ GG n / ε
  · have sp : 0 < s := by linarith
    refine mp (ball ((s + 4 * ε) / ε)) (fun _ => 1 / (t * s)) (fun n => GG n / ε) (fun n _ => ?_)
      (fun n hn m hm adj => ?_) n (by rwa [mem_ball, le_div_iff₀' e0])
    --> hn : ε * nr n✝ ≤ s + 4 * ε;  x✝ : n ∈ ball ((s + 4 * ε) / ε)
    --> ⊢ Lp (fun x => 1 / (t * s)) n ≤ Lp (fun n => GG n / ε) n
    · rw [Lp_const, Lp_div, Lp_GG]; /-> ⊢ 0 ≤ (if n = 0 then 4 * Real.pi else 0) / ε -/ split_ifs <;> positivity
    --> hn✝ : ε * nr n✝ ≤ s + 4 * ε;  hn : n ∈ ball ((s + 4 * ε) / ε);  m : Z3
    --> hm : m ∉ ball ((s + 4 * ε) / ε);  adj : Adj n m  ⊢ 1 / (t * s) ≤ GG m / ε
    · rw [mem_ball, le_div_iff₀' e0] at hn hm
      --> hn : ε * nr n ≤ s + 4 * ε;  hm : ¬ε * nr m ≤ s + 4 * ε
      have h := (abs_le.1 (H1 m (by nlinarith))).1
      --> h : -a ≤ GG m * nr m - 1
      have h1 := adj.le 0; simp only [sub_zero] at h1
      --> h1 : nr m ≤ nr n + 1
      have h2 : ε * nr m ≤ s * (1 + a) := by nlinarith
      rw [div_le_div_iff₀ (by positivity) e0]
      --> ⊢ 1 * ε ≤ GG m * (t * s)
      refine le_of_mul_le_mul_right ?_ (show 0 < 1 + a by linarith)
      --> ⊢ 1 * ε * (1 + a) ≤ GG m * (t * s) * (1 + a)
      have h3 : 1 + a ≤ t * (1 - a) := by linarith
      linear_combination t * mul_le_mul_of_nonneg_left h2 (GG_nonneg m) + t * ε * h + ε * h3
  --> n : Z3;  h1 : 1 - ε ≤ ε * nr n;  h2 : ε * nr n ≤ 1
  --> ⊢ ‖grad (fun n => GG n / ε) n + ε ^ 2 • emb n‖ ≤ ε * (t - 1)
  · have hR : R ≤ nr n := by nlinarith
    have n0 : 0 < nr n := by linarith
    have e : (1 / ε) • grad GG n + ε ^ 2 • emb n = (ε / (ε * nr n) ^ 2) •
        ((nr n ^ 2 • grad GG n + (1 / nr n) • emb n) - ((1 - (ε * nr n) ^ 3) / nr n) • emb n) := by
      ext k; simp; field_simp; /-> k : Fin 3  ⊢ (GG (n + ee k) - GG (n - ee k) + ε ^ 3 * 2 * ↑(n k)) * nr n ^ 3 = (GG (n + ee k) - GG (n - ee k)) * nr n ^ 3 + 2 * ↑(n k) - 2 * ↑(n k) * (1 - ε ^ 3 * nr n ^ 3) -/ ring
    have c1 : 0 ≤ 1 - (ε * nr n) ^ 3 := sub_nonneg.2 (pow_le_one₀ (by positivity) h2)
    have c2 : 1 - (ε * nr n) ^ 3 ≤ a := by
      have : 0 ≤ (ε * nr n - 1) ^ 2 * (ε * nr n + 2) := by positivity
      linarith [mul_le_mul_of_nonneg_left s1 a0.le]
    have c3 : 1 / 2 ≤ ε * nr n := by linarith
    rw [gd, e, norm_smul_of_nonneg (by positivity)]
    --> ⊢ ε / (ε * nr n) ^ 2 * ‖nr n ^ 2 • grad GG n + (1 / nr n) • emb n - ((1 - (ε * nr n) ^ 3) / nr n) • emb n‖ ≤ ε * (t - 1)
    grw [norm_sub_le, H2 n hR, norm_emb', div_mul_cancel₀ _ n0.ne', c2, ← c3]
    --> ⊢ ε / (1 / 2) ^ 2 * (a + a) ≤ ε * (t - 1)
    · linear_combination ε * a3 + 2 * ε * a0.le
    --> ⊢ 0 ≤ (1 - (ε * nr n) ^ 3) / nr n
    · positivity
  --> n : Z3;  hn : s0 ≤ ε * nr n
  --> ⊢ ‖(1 / ε) • grad (fun n => GG n / ε) n + (1 / (ε * nr n) ^ 3) • ε • emb n‖ ≤ (t - 1) / (ε * nr n) ^ 2
  · have hR : R ≤ nr n := by nlinarith
    have n0 : 0 < nr n := by linarith
    have e : (1 / ε) • (1 / ε) • grad GG n + (1 / (ε * nr n) ^ 3) • ε • emb n =
        (1 / (ε * nr n) ^ 2) • (nr n ^ 2 • grad GG n + (1 / nr n) • emb n) := by match_scalars <;> field_simp
    rw [gd, e, norm_smul_of_nonneg (by positivity), one_div_mul_eq_div]
    --> ⊢ ‖nr n ^ 2 • grad GG n + (1 / nr n) • emb n‖ / (ε * nr n) ^ 2 ≤ (t - 1) / (ε * nr n) ^ 2
    gcongr; /-> ⊢ ‖nr n ^ 2 • grad GG n + (1 / nr n) • emb n‖ ≤ t - 1 -/ linarith [H2 n hR]

/-! ## Estimates around one sphere -/

lemma Lp_refl (u : Z3 → ℝ) (z n) : Lp (fun n => u (z - n)) n = Lp u (z - n) := by
  refine sum_congr rfl fun k _ => ?_
  --> k : Fin 3;  x✝ : k ∈ univ
  --> ⊢ 2 * (fun n => u (z - n)) n - (fun n => u (z - n)) (n + ee k) - (fun n => u (z - n)) (n - ee k) = 2 * u (z - n) - u (z - n + ee k) - u (z - n - ee k)
  simp only [← sub_sub, ← sub_add]; /-> ⊢ 2 * u (z - n) - u (z - n - ee k) - u (z - n + ee k) = 2 * u (z - n) - u (z - n + ee k) - u (z - n - ee k) -/ ring

lemma grad_sum (g : Z3 → ℝ) (x) (T : Finset Z3) (c : Z3 → ℝ) :
    ∑ z ∈ T, c z • grad g (z - x) = -grad (fun y => ∑ z ∈ T, c z * g (z - y)) x := by
  ext k
  --> k : Fin 3
  --> ⊢ (∑ z ∈ T, c z • grad g (z - x)).ofLp k = (-grad (fun y => ∑ z ∈ T, c z * g (z - y)) x).ofLp k
  simp only [WithLp.ofLp_sum, Finset.sum_apply, PiLp.smul_apply, grad_apply, PiLp.neg_apply, ← sum_sub_distrib,
    sum_div, ← sum_neg_distrib, ← sub_sub, ← sub_add, smul_eq_mul]
  --> ⊢ ∑ c_1 ∈ T, c c_1 * ((g (c_1 - x + ee k) - g (c_1 - x - ee k)) / 2) = ∑ x_1 ∈ T, -((c x_1 * g (x_1 - x - ee k) - c x_1 * g (x_1 - x + ee k)) / 2)
  exact sum_congr rfl fun z _ => by ring

lemma unit_inner {n : Space} (h : ‖n‖ ≤ 1) (w) : -‖w‖ ≤ inner ℝ n w ∧ inner ℝ n w ≤ ‖w‖ :=
  abs_le.1 ((abs_real_inner_le_norm n w).trans (mul_le_of_le_one_left (norm_nonneg _) h))

lemma Good.harm {t s0 ε g} (hg : Good t s0 ε g) {a b : Z3} (h : a ≠ b) : Lp g (a - b) = 0 := by
  simp [hg.lap, sub_eq_zero, h]

lemma Good.tangent {t s0 ε g} (hg : Good t s0 ε g) (n) {ρ : ℝ} (h0 : 0 ≤ ρ) (h1 : ρ ≤ 1) :
    (3 * ρ - ρ ^ 3 * (ε * nr n) ^ 2) / (2 * t) ≤ g n := by
  have t0 : 0 < t := by linarith [hg.t1]
  have e0 := hg.e0
  --> e0 : 0 < ε
  rcases le_total (ε * nr n) (1 / 2) with h | h
  --> h : ε * nr n ≤ 1 / 2
  · refine le_trans ?_ (hg.lo n _ hg.s1 (by linarith))
    --> ⊢ (3 * ρ - ρ ^ 3 * (ε * nr n) ^ 2) / (2 * t) ≤ 1 / (t * (1 / 2))
    have : 0 ≤ ρ ^ 3 * (ε * nr n) ^ 2 := by positivity
    rw [div_le_div_iff₀ (by positivity) (by positivity)]; /-> ⊢ (3 * ρ - ρ ^ 3 * (ε * nr n) ^ 2) * (t * (1 / 2)) ≤ 1 * (2 * t) -/ nlinarith
  --> h : 1 / 2 ≤ ε * nr n
  · refine le_trans ?_ (hg.lo n _ (hg.s1.trans h) (by linarith))
    --> ⊢ (3 * ρ - ρ ^ 3 * (ε * nr n) ^ 2) / (2 * t) ≤ 1 / (t * (ε * nr n))
    generalize ε * nr n = s at *
    --> s : ℝ;  h : 1 / 2 ≤ s  ⊢ (3 * ρ - ρ ^ 3 * s ^ 2) / (2 * t) ≤ 1 / (t * s)
    have s0 : 0 < s := by linarith
    have : 0 ≤ t * (ρ * s - 1) ^ 2 * (ρ * s + 2) := by positivity
    rw [div_le_div_iff₀ (by positivity) (by positivity)]; /-> ⊢ (3 * ρ - ρ ^ 3 * s ^ 2) * (t * s) ≤ 1 * (2 * t) -/ linarith

/-- Sweeping a source onto the unit sphere about `x` gives a charge `Q` with a dipole moment `d Q`.
The potential that the obstacles reflect is `ϱ`. -/
lemma sweep {t s0 ε g} (hg : Good t s0 ε g) (S : Finset Z3) (x) (hx : x ∈ S) (h p : Z3 → ℝ) (hm : ℝ)
    (h0 : ∀ n, 0 ≤ h n) (h1 : ∀ n, ε * nr (n - x) < 1 → h n ≤ hm)
    (p0 : ∀ n ∉ S, p n = 0) (p1 : ∀ n ∈ S, 0 ≤ Lp p n) (p2 : ∀ n ∈ S, ε * nr (n - x) ≤ 1 → p n = 1) :
    ∃ (Q d : ℝ) (dir : Space) (ϱ : Z3 → ℝ), ‖dir‖ ≤ 1 ∧ 0 ≤ Q ∧ 0 ≤ d ∧ d ≤ 1 ∧ Q ≤ ε ^ 3 / (4 * Real.pi) * ∑ n ∈ S, p n * h n ∧
      (∀ n ∈ S, Lp ϱ n = 0) ∧ 0 ≤ ϱ x ∧ Gr S (fun n => ε ^ 2 * h n) x ≤ hm / 6 + t * Q - ϱ x ∧
      (∀ z ∉ S, ∀ ρ, 0 ≤ ρ → ρ ^ 2 * ((ε * nr (z - x)) ^ 2 + 1 + 2 * (ε * nr (z - x)) * d) ≤ 1 →
        Q * ((ρ + ρ ^ 3 * d * (ε * nr (z - x) + inner ℝ dir (ε • emb (z - x)))) / t) ≤ ϱ z) ∧
      ∀ L, 0.6 ≤ L → (∀ z ∉ S, L ≤ ε * nr (z - x)) →
        d * Q ≤ ‖grad (Gr S fun n => ε ^ 2 * h n) x‖ / ε + 1.2 * hm + (t - 1) * Q + inner ℝ dir (grad ϱ x) / ε := by
  have e0 := hg.e0; have t1 := hg.t1; have es := hg.es; have s1 := hg.s1
  --> e0 : 0 < ε;  t1 : 1 < t;  es : ε * 100 < s0;  s1 : s0 ≤ 1 / 2
  have hm0 : 0 ≤ hm := (h0 x).trans (h1 x (by simp))
  have f0 n : 0 ≤ ε ^ 2 * h n := mul_nonneg (sq_nonneg _) (h0 n)
  set φ := Gr S fun n => ε ^ 2 * h n with hφ
  --> ⊢ ∃ Q d dir ϱ, ‖dir‖ ≤ 1 ∧ 0 ≤ Q ∧ 0 ≤ d ∧ d ≤ 1 ∧ … ∧ (∀ n ∈ S, Lp ϱ n = 0) ∧ 0 ≤ ϱ x ∧ φ x ≤ hm / 6 + t * Q - ϱ x ∧ … ∧ ∀ (L : ℝ), 0.6 ≤ L → (∀ z ∉ S, L ≤ ε * nr (z - x)) → d * Q ≤ ‖grad φ x‖ / ε + 1.2 * hm + (t - 1) * Q + inner ℝ dir (grad ϱ x) / ε
  obtain ⟨S', hS'⟩ : ∃ S' : Finset Z3, ∀ n, n ∈ S' ↔ n ∈ S ∧ ¬(1 - ε < ε * nr (n - x) ∧ ε * nr (n - x) ≤ 1) :=
    ⟨S.filter _, fun n => mem_filter⟩
  set v := Gr S' fun n => ε ^ 2 * h n with hv
  have v0 : ∀ n, 0 ≤ v n := Gr_nonneg fun n _ => f0 n
  have vout n (hn : n ∉ S) : v n = 0 := Gr_out fun h => hn ((hS' n).1 h).1
  have vle n (hn : n ∈ S) (hr : ε * nr (n - x) ≤ 1 - ε) : v n ≤ hm / 6 := by
    refine (mp (S.filter fun n => ε * nr (n - x) ≤ 1 - ε) v (fun n => hm / 6 - hm / 6 * ε ^ 2 * nr (n - x) ^ 2)
      (fun n hn => ?_) (fun n hn m hm' adj => ?_) n (mem_filter.2 ⟨hn, hr⟩)).trans (sub_le_self _ (by positivity))
    --> hn✝ : n✝ ∈ S;  hr : ε * nr (n✝ - x) ≤ 1 - ε;  hn : n ∈ {n ∈ S | ε * nr (n - x) ≤ 1 - ε}
    --> ⊢ Lp v n ≤ Lp (fun n => hm / 6 - hm / 6 * ε ^ 2 * nr (n - x) ^ 2) n
    · rw [mem_filter] at hn
      --> hn : n ∈ S ∧ ε * nr (n - x) ≤ 1 - ε
      rw [Lp_Gr ((hS' n).2 ⟨hn.1, fun h => by linarith⟩), Lp_sub, Lp_const, Lp_mul, Lp_sq']
      --> ⊢ ε ^ 2 * h n ≤ 0 - hm / 6 * ε ^ 2 * -6
      linear_combination ε ^ 2 * h1 n (by linarith)
    --> hn✝ : n✝ ∈ S;  hr : ε * nr (n✝ - x) ≤ 1 - ε;  hn : n ∈ {n ∈ S | ε * nr (n - x) ≤ 1 - ε};  m : Z3
    --> hm' : m ∉ {n ∈ S | ε * nr (n - x) ≤ 1 - ε};  adj : Adj n m
    --> ⊢ v m ≤ hm / 6 - hm / 6 * ε ^ 2 * nr (m - x) ^ 2
    · rw [mem_filter] at hn hm'
      --> hn : n ∈ S ∧ ε * nr (n - x) ≤ 1 - ε;  hm' : ¬(m ∈ S ∧ ε * nr (m - x) ≤ 1 - ε)
      have r1 : ε * nr (m - x) ≤ 1 := by nlinarith [adj.le x]
      have r2 : (ε * nr (m - x)) ^ 2 ≤ 1 := pow_le_one₀ (mul_nonneg e0.le (nr_nonneg _)) r1
      rw [hv, Gr_out (by grind)]
      --> ⊢ 0 ≤ hm / 6 - hm / 6 * ε ^ 2 * nr (m - x) ^ 2
      linear_combination hm / 6 * r2
  let u n := φ n - v n
  have uout n (hn : n ∉ S) : u n = 0 := by simp [u, vout n hn, φ, Gr_out hn]
  have Lu n (hn : n ∈ S) : Lp u n = ε ^ 2 * h n - Lp v n := by simp only [u, Lp_sub, φ, Lp_Gr hn]
  have Lu1 n (hn : n ∈ S) : Lp u n = 0 ∨ 1 - ε < ε * nr (n - x) ∧ ε * nr (n - x) ≤ 1 :=
    or_iff_not_imp_right.2 fun h => by rw [Lu n hn, Lp_Gr ((hS' n).2 ⟨hn, h⟩), sub_self]
  have Lu0 n (hn : n ∈ S) : 0 ≤ Lp u n := by
    rw [Lu n hn]
    --> ⊢ 0 ≤ ε ^ 2 * h n - Lp v n
    by_cases h : n ∈ S'
    --> h0 : ∀ (n : Z3), 0 ≤ h✝ n;  h1 : ∀ (n : Z3), ε * nr (n - x) < 1 → h✝ n ≤ hm
    --> f0 : ∀ (n : Z3), 0 ≤ ε ^ 2 * h✝ n;  hφ : φ = Gr S fun n => ε ^ 2 * h✝ n
    --> hv : v = Gr S' fun n => ε ^ 2 * h✝ n;  Lu : ∀ n ∈ S, Lp u n = ε ^ 2 * h✝ n - Lp v n;  h : n ∈ S'
    --> ⊢ 0 ≤ ε ^ 2 * h✝ n - Lp v n
    · rw [Lp_Gr h, sub_self]
    --> h0 : ∀ (n : Z3), 0 ≤ h✝ n;  h1 : ∀ (n : Z3), ε * nr (n - x) < 1 → h✝ n ≤ hm
    --> f0 : ∀ (n : Z3), 0 ≤ ε ^ 2 * h✝ n;  hφ : φ = Gr S fun n => ε ^ 2 * h✝ n
    --> hv : v = Gr S' fun n => ε ^ 2 * h✝ n;  Lu : ∀ n ∈ S, Lp u n = ε ^ 2 * h✝ n - Lp v n;  h : n ∉ S'
    --> ⊢ 0 ≤ ε ^ 2 * h✝ n - Lp v n
    · linarith [f0 n, Lp_nonpos (u := v) (n := n) fun m => (Gr_out h).le.trans (v0 m)]
  have u0 := mp' S (fun _ => 0) u (by simpa [Lp_const] using Lu0) fun m hm => (uout m hm).ge
  --> u0 : ∀ (n : Z3), 0 ≤ u n
  obtain ⟨B, hB, hs⟩ := sbp S
  --> B : Finset Z3;  hB : ∀ z ∈ B, z ∉ S
  --> hs : ∀ (u v : Z3 → ℝ), (∀ n ∉ S, u n = 0) → ∑ n ∈ S, u n * Lp v n = ∑ n ∈ S, Lp u n * v n + ∑ n ∈ B, Lp u n * v n
  let ω z := ε / (4 * Real.pi) * Lp u z
  have ω0 z (hz : z ∈ S) : 0 ≤ ω z := mul_nonneg (by positivity) (Lu0 z hz)
  have μ0 z (hz : z ∈ B) : 0 ≤ -ω z := neg_nonneg.2 (mul_nonpos_of_nonneg_of_nonpos (by positivity)
    (Lp_nonpos fun m => (uout z (hB z hz)).le.trans (u0 m)))
  have mono {a b : Z3 → ℝ} (H : ∀ n, 1 - ε < ε * nr (n - x) → ε * nr (n - x) ≤ 1 → a n ≤ b n) :
      ∑ z ∈ S, ω z * a z ≤ ∑ z ∈ S, ω z * b z := sum_le_sum fun z hz => by
    --> a b : Z3 → ℝ;  H : ∀ (n : Z3), 1 - ε < ε * nr (n - x) → ε * nr (n - x) ≤ 1 → a n ≤ b n;  z : Z3
    --> hz : z ∈ S  ⊢ ω z * a z ≤ ω z * b z
    rcases Lu1 z hz with h | h
    --> h0 : ∀ (n : Z3), 0 ≤ h✝ n;  h1 : ∀ (n : Z3), ε * nr (n - x) < 1 → h✝ n ≤ hm
    --> f0 : ∀ (n : Z3), 0 ≤ ε ^ 2 * h✝ n;  hφ : φ = Gr S fun n => ε ^ 2 * h✝ n
    --> hv : v = Gr S' fun n => ε ^ 2 * h✝ n;  Lu : ∀ n ∈ S, Lp u n = ε ^ 2 * h✝ n - Lp v n;  h : Lp u z = 0
    · simp [ω, h]
    --> h0 : ∀ (n : Z3), 0 ≤ h✝ n;  h1 : ∀ (n : Z3), ε * nr (n - x) < 1 → h✝ n ≤ hm
    --> f0 : ∀ (n : Z3), 0 ≤ ε ^ 2 * h✝ n;  hφ : φ = Gr S fun n => ε ^ 2 * h✝ n
    --> hv : v = Gr S' fun n => ε ^ 2 * h✝ n;  Lu : ∀ n ∈ S, Lp u n = ε ^ 2 * h✝ n - Lp v n
    --> h : 1 - ε < ε * nr (z - x) ∧ ε * nr (z - x) ≤ 1
    · exact mul_le_mul_of_nonneg_left (H z h.1 h.2) (ω0 z hz)
  let ϱ y := ∑ z ∈ B, -ω z * g (z - y)
  have rep y : u y = ∑ z ∈ S, ω z * g (z - y) - ϱ y := by
    have := hs u (fun z => g (z - y)) uout
    --> this : ∑ n ∈ S, u n * Lp (fun z => g (z - y)) n = ∑ n ∈ S, Lp u n * g (n - y) + ∑ n ∈ B, Lp u n * g (n - y)
    simp only [Lp_shift g, hg.lap, sub_eq_zero, mul_ite, mul_zero, sum_ite_eq'] at this
    --> this : (if y ∈ S then u y * (4 * Real.pi / ε) else 0) = ∑ n ∈ S, Lp u n * g (n - y) + ∑ n ∈ B, Lp u n * g (n - y)
    simp only [ϱ, ω, neg_mul, sum_neg_distrib, sub_neg_eq_add, mul_assoc, ← mul_sum, ← mul_add, ← this]
    --> ⊢ u y = ε / (4 * Real.pi) * if y ∈ S then u y * (4 * Real.pi / ε) else 0
    split_ifs with h
    --> h0 : ∀ (n : Z3), 0 ≤ h✝ n;  h1 : ∀ (n : Z3), ε * nr (n - x) < 1 → h✝ n ≤ hm
    --> f0 : ∀ (n : Z3), 0 ≤ ε ^ 2 * h✝ n;  hφ : φ = Gr S fun n => ε ^ 2 * h✝ n
    --> hv : v = Gr S' fun n => ε ^ 2 * h✝ n;  Lu : ∀ n ∈ S, Lp u n = ε ^ 2 * h✝ n - Lp v n;  h : y ∈ S
    --> ⊢ u y = ε / (4 * Real.pi) * (u y * (4 * Real.pi / ε))
    · field_simp
    --> h0 : ∀ (n : Z3), 0 ≤ h✝ n;  h1 : ∀ (n : Z3), ε * nr (n - x) < 1 → h✝ n ≤ hm
    --> f0 : ∀ (n : Z3), 0 ≤ ε ^ 2 * h✝ n;  hφ : φ = Gr S fun n => ε ^ 2 * h✝ n
    --> hv : v = Gr S' fun n => ε ^ 2 * h✝ n;  Lu : ∀ n ∈ S, Lp u n = ε ^ 2 * h✝ n - Lp v n;  h : y ∉ S
    --> ⊢ u y = ε / (4 * Real.pi) * 0
    · simp [uout y h]
  obtain ⟨Q, hQ⟩ : ∃ Q, Q = ∑ z ∈ S, ω z := ⟨_, rfl⟩
  obtain ⟨P, hP⟩ : ∃ P, P = ∑ z ∈ S, ω z • ε • emb (z - x) := ⟨_, rfl⟩
  have Q0 : 0 ≤ Q := hQ ▸ sum_nonneg ω0
  have vec {a : Z3 → Space} {c : ℝ} (H : ∀ n, 1 - ε < ε * nr (n - x) → ε * nr (n - x) ≤ 1 → ‖a n‖ ≤ c) :
      ‖∑ z ∈ S, ω z • a z‖ ≤ Q * c := by
    rw [hQ, sum_mul]
    --> ⊢ ‖∑ z ∈ S, ω z • a z‖ ≤ ∑ i ∈ S, ω i * c
    exact (norm_sum_le_of_le _ fun z hz => (norm_smul_of_nonneg (ω0 z hz) _).le).trans (mono H)
  have PQ : ‖P‖ ≤ Q := by rw [hP, ← mul_one Q]; /-> ⊢ ‖∑ z ∈ S, ω z • ε • emb (z - x)‖ ≤ Q * 1 -/ exact vec fun n _ h => by rwa [norm_emb e0]
  have dQ : ‖P‖ / Q * Q = ‖P‖ := div_mul_cancel_of_imp fun h => le_antisymm (h ▸ PQ) (norm_nonneg _)
  have d0 : 0 ≤ ‖P‖ / Q := by positivity
  obtain ⟨dir, n1, n2, n3⟩ : ∃ n : Space, ‖n‖ ≤ 1 ∧ inner ℝ n P = ‖P‖ ∧ ∀ w, inner ℝ P w = ‖P‖ * inner ℝ n w := by
    by_cases h : P = 0
    --> h0 : ∀ (n : Z3), 0 ≤ h✝ n;  h1 : ∀ (n : Z3), ε * nr (n - x) < 1 → h✝ n ≤ hm
    --> f0 : ∀ (n : Z3), 0 ≤ ε ^ 2 * h✝ n;  hφ : φ = Gr S fun n => ε ^ 2 * h✝ n
    --> hv : v = Gr S' fun n => ε ^ 2 * h✝ n;  Lu : ∀ n ∈ S, Lp u n = ε ^ 2 * h✝ n - Lp v n;  h : P = 0
    · exact ⟨0, by simp [h]⟩
    --> h0 : ∀ (n : Z3), 0 ≤ h✝ n;  h1 : ∀ (n : Z3), ε * nr (n - x) < 1 → h✝ n ≤ hm
    --> f0 : ∀ (n : Z3), 0 ≤ ε ^ 2 * h✝ n;  hφ : φ = Gr S fun n => ε ^ 2 * h✝ n
    --> hv : v = Gr S' fun n => ε ^ 2 * h✝ n;  Lu : ∀ n ∈ S, Lp u n = ε ^ 2 * h✝ n - Lp v n;  h : ¬P = 0
    · have h := norm_pos_iff.2 h
      --> h0 : ∀ (n : Z3), 0 ≤ h✝¹ n;  h1 : ∀ (n : Z3), ε * nr (n - x) < 1 → h✝¹ n ≤ hm
      --> f0 : ∀ (n : Z3), 0 ≤ ε ^ 2 * h✝¹ n;  hφ : φ = Gr S fun n => ε ^ 2 * h✝¹ n
      --> hv : v = Gr S' fun n => ε ^ 2 * h✝¹ n;  Lu : ∀ n ∈ S, Lp u n = ε ^ 2 * h✝¹ n - Lp v n;  h : 0 < ‖P‖
      refine ⟨(1 / ‖P‖) • P, ?_, ?_, fun w => ?_⟩
      --> ⊢ ‖(1 / ‖P‖) • P‖ ≤ 1
      · rw [norm_smul_of_nonneg (by positivity), one_div_mul_cancel h.ne']
      --> ⊢ inner ℝ ((1 / ‖P‖) • P) P = ‖P‖
      · rw [real_inner_smul_left, real_inner_self_eq_norm_sq]; /-> ⊢ 1 / ‖P‖ * ‖P‖ ^ 2 = ‖P‖ -/ field_simp
      --> w : Space  ⊢ inner ℝ P w = ‖P‖ * inner ℝ ((1 / ‖P‖) • P) w
      · rw [real_inner_smul_left]; /-> ⊢ inner ℝ P w = ‖P‖ * (1 / ‖P‖ * inner ℝ P w) -/ field_simp
  refine ⟨Q, ‖P‖ / Q, dir, ϱ, n1, Q0, d0, div_le_one_of_le₀ PQ Q0, ?_, fun n hn => ?_,
    sum_nonneg fun z hz => mul_nonneg (μ0 z hz) (hg.nn _), ?_, fun y hy ρ ρ0 hρ => ?_, fun L L0 hL => ?_⟩
  --> ⊢ Q ≤ ε ^ 3 / (4 * Real.pi) * ∑ n ∈ S, p n * h n
  · have a1 := hs v p vout
    --> a1 : ∑ n ∈ S, v n * Lp p n = ∑ n ∈ S, Lp v n * p n + ∑ n ∈ B, Lp v n * p n
    rw [sum_eq_zero (s := B) fun z hz => by simp [p0 z (hB z hz)], add_zero] at a1
    --> a1 : ∑ n ∈ S, v n * Lp p n = ∑ n ∈ S, Lp v n * p n
    have a2 : 0 ≤ ∑ n ∈ S, Lp v n * p n := a1 ▸ sum_nonneg fun n hn => mul_nonneg (v0 n) (p1 n hn)
    have a3 : Q = ε ^ 3 / (4 * Real.pi) * ∑ n ∈ S, p n * h n - ε / (4 * Real.pi) * ∑ n ∈ S, Lp v n * p n := by
      rw [hQ, mul_sum, mul_sum, ← sum_sub_distrib]
      --> ⊢ ∑ z ∈ S, ω z = ∑ x ∈ S, (ε ^ 3 / (4 * Real.pi) * (p x * h x) - ε / (4 * Real.pi) * (Lp v x * p x))
      refine sum_congr rfl fun n hn => ?_
      --> n : Z3;  hn : n ∈ S  ⊢ ω n = ε ^ 3 / (4 * Real.pi) * (p n * h n) - ε / (4 * Real.pi) * (Lp v n * p n)
      have : ω n = ω n * p n := by
        rcases Lu1 n hn with h | h
        --> h0 : ∀ (n : Z3), 0 ≤ h✝ n;  h1 : ∀ (n : Z3), ε * nr (n - x) < 1 → h✝ n ≤ hm
        --> f0 : ∀ (n : Z3), 0 ≤ ε ^ 2 * h✝ n;  hφ : φ = Gr S fun n => ε ^ 2 * h✝ n
        --> hv : v = Gr S' fun n => ε ^ 2 * h✝ n;  Lu : ∀ n ∈ S, Lp u n = ε ^ 2 * h✝ n - Lp v n;  h : Lp u n = 0
        · simp [ω, h]
        --> h0 : ∀ (n : Z3), 0 ≤ h✝ n;  h1 : ∀ (n : Z3), ε * nr (n - x) < 1 → h✝ n ≤ hm
        --> f0 : ∀ (n : Z3), 0 ≤ ε ^ 2 * h✝ n;  hφ : φ = Gr S fun n => ε ^ 2 * h✝ n
        --> hv : v = Gr S' fun n => ε ^ 2 * h✝ n;  Lu : ∀ n ∈ S, Lp u n = ε ^ 2 * h✝ n - Lp v n
        --> h : 1 - ε < ε * nr (n - x) ∧ ε * nr (n - x) ≤ 1
        · simp [p2 n hn h.2]
      rw [this]; simp only [ω, Lu n hn]; /-> ⊢ ε / (4 * Real.pi) * (ε ^ 2 * h n - Lp v n) * p n = … -/ ring
    rw [a3]; /-> ⊢ … - ε / (4 * Real.pi) * ∑ n ∈ S, Lp v n * p n ≤ ε ^ 3 / (4 * Real.pi) * ∑ n ∈ S, p n * h n -/ exact sub_le_self _ (by positivity)
  --> n : Z3;  hn : n ∈ S  ⊢ Lp ϱ n = 0
  · simp only [ϱ, Lp_sum, Lp_mul, Lp_refl g]
    --> ⊢ ∑ x ∈ B, -ω x * Lp g (x - n) = 0
    exact sum_eq_zero fun z hz => by rw [hg.harm (by rintro rfl; exact hB z hz hn), mul_zero]
  --> ⊢ φ x ≤ hm / 6 + t * Q - ϱ x
  · have a1 := mono (a := fun z => g (z - x)) (b := fun _ => t / 1) fun n _ _ => hg.up _ _ (by linarith) (by linarith)
    --> a1 : ∑ z ∈ S, ω z * g (z - x) ≤ ∑ z ∈ S, ω z * (t / 1)
    rw [← sum_mul, ← hQ] at a1
    --> a1 : ∑ z ∈ S, ω z * g (z - x) ≤ Q * (t / 1)
    have a2 := rep x
    --> a2 : u x = ∑ z ∈ S, ω z * g (z - x) - ϱ x
    simp only [u] at a2
    --> a2 : φ x - v x = ∑ z ∈ S, ω z * g (z - x) - ϱ x
    linarith [vle x hx (by simp; /-> ⊢ ε ≤ 1 -/ linarith)]
  --> y : Z3;  hy : y ∉ S;  ρ : ℝ;  ρ0 : 0 ≤ ρ
  --> hρ : ρ ^ 2 * ((ε * nr (y - x)) ^ 2 + 1 + 2 * (ε * nr (y - x)) * (‖P‖ / Q)) ≤ 1
  --> ⊢ Q * ((ρ + ρ ^ 3 * (‖P‖ / Q) * (ε * nr (y - x) + inner ℝ dir (ε • emb (y - x)))) / t) ≤ ϱ y
  · have n0 := nr_nonneg (y - x)
    --> n0 : 0 ≤ nr (y - x)
    have ρ1 : ρ ≤ 1 := by
      have : 0 ≤ ρ ^ 2 * ((ε * nr (y - x)) ^ 2 + 2 * (ε * nr (y - x)) * (‖P‖ / Q)) := by positivity
      nlinarith
    have a1 := mono (b := fun z => g (z - y)) (a := fun z => (3 * ρ - ρ ^ 3 * (1 + (ε * nr (y - x)) ^ 2)) / (2 * t) +
      ρ ^ 3 / t * inner ℝ (ε • emb (z - x)) (ε • emb (y - x))) fun n _ hn => by
        --> n : Z3;  x✝ : 1 - ε < ε * nr (n - x);  hn : ε * nr (n - x) ≤ 1
        --> ⊢ (3 * ρ - ρ ^ 3 * (1 + (ε * nr (y - x)) ^ 2)) / (2 * t) + ρ ^ 3 / t * inner ℝ (ε • emb (n - x)) (ε • emb (y - x)) ≤ g (n - y)
        refine le_trans ?_ (hg.tangent _ ρ0 ρ1)
        --> ⊢ … ≤ (3 * ρ - ρ ^ 3 * (ε * nr (n - y)) ^ 2) / (2 * t)
        have r2 : (ε * nr (n - x)) ^ 2 ≤ 1 := pow_le_one₀ (mul_nonneg e0.le (nr_nonneg _)) hn
        have := norm_sub_sq_real (ε • emb (n - x)) (ε • emb (y - x))
        --> this : ‖ε • emb (n - x) - ε • emb (y - x)‖ ^ 2 = ‖ε • emb (n - x)‖ ^ 2 - 2 * inner ℝ (ε • emb (n - x)) (ε • emb (y - x)) + ‖ε • emb (y - x)‖ ^ 2
        rw [← smul_sub, ← map_sub, sub_sub_sub_cancel_right] at this
        --> this : ‖ε • emb (n - y)‖ ^ 2 = …
        simp only [norm_emb e0] at this
        --> this : (ε * nr (n - y)) ^ 2 = (ε * nr (n - x)) ^ 2 - … + (ε * nr (y - x)) ^ 2
        rw [this]; /-> ⊢ … ≤ (3 * ρ - ρ ^ 3 * ((ε * nr (n - x)) ^ 2 - 2 * inner ℝ (ε • emb (n - x)) (ε • emb (y - x)) + (ε * nr (y - x)) ^ 2)) / (2 * t) -/ linear_combination ρ ^ 3 / (2 * t) * r2
    --> a1 : ∑ z ∈ S, ω z * ((3 * ρ - ρ ^ 3 * (1 + (ε * nr (y - x)) ^ 2)) / (2 * t) + ρ ^ 3 / t * inner ℝ (ε • emb (z - x)) (ε • emb (y - x))) ≤ ∑ z ∈ S, ω z * g (z - y)
    have a2 : ∑ z ∈ S, ω z * inner ℝ (ε • emb (z - x)) (ε • emb (y - x)) = inner ℝ P (ε • emb (y - x)) := by
      rw [hP, sum_inner]; /-> ⊢ … = ∑ i ∈ S, inner ℝ (ω i • ε • emb (i - x)) (ε • emb (y - x)) -/ exact sum_congr rfl fun z _ => (real_inner_smul_left _ _ _).symm
    simp only [mul_add (ω _), sum_add_distrib, mul_left_comm (ω _) (ρ ^ 3 / t), ← mul_sum, ← sum_mul, ← hQ, a2] at a1
    --> a1 : Q * (… / (2 * t)) + ρ ^ 3 / t * inner ℝ P (ε • emb (y - x)) ≤ ∑ z ∈ S, ω z * g (z - y)
    have a3 := (n3 (ε • emb (y - x))).ge
    --> a3 : ‖P‖ * inner ℝ dir (ε • emb (y - x)) ≤ inner ℝ P (ε • emb (y - x))
    rw [← dQ] at a3
    --> a3 : ‖P‖ / Q * Q * inner ℝ dir (ε • emb (y - x)) ≤ inner ℝ P (ε • emb (y - x))
    have a4 := rep y
    --> a4 : u y = ∑ z ∈ S, ω z * g (z - y) - ϱ y
    rw [uout y hy] at a4
    --> a4 : 0 = ∑ z ∈ S, ω z * g (z - y) - ϱ y
    linear_combination a1 - a4 + ρ ^ 3 / t * a3 + Q * ρ / (2 * t) * hρ
  --> L : ℝ;  L0 : 0.6 ≤ L;  hL : ∀ z ∉ S, L ≤ ε * nr (z - x)
  --> ⊢ ‖P‖ / Q * Q ≤ ‖grad φ x‖ / ε + 1.2 * hm + (t - 1) * Q + inner ℝ dir (grad ϱ x) / ε
  · have a1 := brandt_grad v x (R := 1 / (2 * ε)) (M := hm / 6) (F := ε ^ 2 * hm) (a := 0) (b := 0)
      (by rw [le_div_iff₀ (by positivity)]; linarith) fun n hn => by
        --> n : Z3;  hn : nr (n - x) ≤ 1 / (2 * ε) + 2
        --> ⊢ 0 ≤ v n ∧ v n ≤ 0 + hm / 6 ∧ 0 ≤ Lp v n ∧ Lp v n ≤ 0 + ε ^ 2 * hm
        have r : ε * nr (n - x) ≤ 1 / 2 + 2 * ε := by grw [hn]; apply le_of_eq; /-> ⊢ ε * (1 / (2 * ε) + 2) = 1 / 2 + 2 * ε -/ field_simp
        have nS : n ∈ S := by by_contra h; /-> h0 : ∀ (n : Z3), 0 ≤ h✝ n;  h1 : ∀ (n : Z3), ε * nr (n - x) < 1 → h✝ n ≤ hm;  f0 : ∀ (n : Z3), 0 ≤ ε ^ 2 * h✝ n;  hφ : φ = Gr S fun n => ε ^ 2 * h✝ n;  hv : v = Gr S' fun n => ε ^ 2 * h✝ n;  Lu : ∀ n ∈ S, Lp u n = ε ^ 2 * h✝ n - Lp v n;  h : n ∉ S  ⊢ False -/ linarith [hL n h]
        rw [zero_add, zero_add, Lp_Gr ((hS' n).2 ⟨nS, fun h => by linarith⟩)]
        --> ⊢ 0 ≤ v n ∧ v n ≤ hm / 6 ∧ 0 ≤ ε ^ 2 * h n ∧ ε ^ 2 * h n ≤ ε ^ 2 * hm
        exact ⟨v0 n, vle n nS (by linarith), f0 n, by gcongr; /-> ⊢ h n ≤ hm -/ exact h1 n (by linarith)⟩
    --> a1 : ‖grad v x‖ ≤ 7 / 4 * (1.6 * (hm / 6) / (1 / (2 * ε)) + 0.3 * (ε ^ 2 * hm) * (1 / (2 * ε)))
    have a2 : ‖grad v x‖ ≤ ε * (1.2 * hm) := a1.trans (by field_simp; /-> ⊢ 7 * hm * (1.6 * 2 ^ 2 + 6 * 0.3) ≤ 4 * hm * 6 * 2 * 1.2 -/ linarith)
    have a3 := vec fun n a b => hg.gr1 (n - x) a.le b
    --> a3 : ‖∑ z ∈ S, ω z • (grad g (z - x) + ε ^ 2 • emb (z - x))‖ ≤ Q * (ε * (t - 1))
    have a5 : ε • P = grad φ x - grad v x + ∑ z ∈ S, ω z • (grad g (z - x) + ε ^ 2 • emb (z - x)) + grad ϱ x := by
      have : ∑ z ∈ S, ω z • ε ^ 2 • emb (z - x) = ε • P := by
        rw [hP, smul_sum]; /-> ⊢ ∑ z ∈ S, ω z • ε ^ 2 • emb (z - x) = ∑ x_1 ∈ S, ε • ω x_1 • ε • emb (x_1 - x) -/ exact sum_congr rfl fun z _ => by module
      simp only [smul_add, sum_add_distrib, this, grad_sum]
      --> ⊢ ε • P = grad φ x - grad v x + (-grad (fun y => ∑ z ∈ S, ω z * g (z - y)) x + ε • P) + grad ϱ x
      ext k
      --> k : Fin 3  ⊢ (ε • P).ofLp k = (… + grad ϱ x).ofLp k
      have b1 := rep (x + ee k); have b2 := rep (x - ee k)
      --> b1 : u (x + ee k) = ∑ z ∈ S, ω z * g (z - (x + ee k)) - ϱ (x + ee k)
      --> b2 : u (x - ee k) = ∑ z ∈ S, ω z * g (z - (x - ee k)) - ϱ (x - ee k)
      simp only [u, ϱ] at b1 b2
      --> b1 : φ (x + ee k) - v (x + ee k) = ∑ z ∈ S, ω z * g (z - (x + ee k)) - ∑ z ∈ B, -ω z * g (z - (x + ee k))
      --> b2 : φ (x - ee k) - v (x - ee k) = ∑ z ∈ S, ω z * g (z - (x - ee k)) - ∑ z ∈ B, -ω z * g (z - (x - ee k))
      simp only [PiLp.sub_apply, PiLp.add_apply, PiLp.neg_apply, grad_apply]; /-> ⊢ (ε • P).ofLp k = (φ (x + ee k) - φ (x - ee k)) / 2 - (v (x + ee k) - v (x - ee k)) / 2 + (-((∑ z ∈ S, ω z * g (z - (x + ee k)) - ∑ z ∈ S, ω z * g (z - (x - ee k))) / 2) + (ε • P).ofLp k) + (ϱ (x + ee k) - ϱ (x - ee k)) / 2 -/ linarith
    have a6 : inner ℝ dir (ε • P) ≤ ‖grad φ x‖ + ε * (1.2 * hm) + Q * (ε * (t - 1)) + inner ℝ dir (grad ϱ x) := by
      rw [a5, inner_add_right]
      --> ⊢ inner ℝ dir (grad φ x - grad v x + ∑ z ∈ S, ω z • (grad g (z - x) + ε ^ 2 • emb (z - x))) + inner ℝ dir (grad ϱ x) ≤ …
      refine add_le_add ((unit_inner n1 _).2.trans ?_) le_rfl
      --> ⊢ ‖grad φ x - grad v x + …‖ ≤ …
      grw [norm_add_le, norm_sub_le, a2, a3]
    rw [real_inner_smul_right, n2, ← le_div_iff₀' e0] at a6
    --> a6 : ‖P‖ ≤ (‖grad φ x‖ + ε * (1.2 * hm) + Q * (ε * (t - 1)) + inner ℝ dir (grad ϱ x)) / ε
    rw [dQ]; refine a6.trans (le_of_eq ?_); /-> ⊢ (‖grad φ x‖ + ε * (1.2 * hm) + Q * (ε * (t - 1)) + inner ℝ dir (grad ϱ x)) / ε = … -/ field_simp

lemma kelvin {w Y : Space} (hw : ‖w‖ = 1) (hY : 0 < ‖Y‖) : ‖w - (1 / ‖Y‖ ^ 2) • Y‖ = ‖w - Y‖ / ‖Y‖ := by
  refine (sq_eq_sq₀ (by positivity) (by positivity)).1 ?_
  --> ⊢ ‖w - (1 / ‖Y‖ ^ 2) • Y‖ ^ 2 = (‖w - Y‖ / ‖Y‖) ^ 2
  rw [div_pow, norm_sub_sq_real, norm_sub_sq_real, real_inner_smul_right, norm_smul_of_nonneg (by positivity), hw]
  --> ⊢ 1 ^ 2 - 2 * (1 / ‖Y‖ ^ 2 * inner ℝ w Y) + (1 / ‖Y‖ ^ 2 * ‖Y‖) ^ 2 = (1 ^ 2 - 2 * inner ℝ w Y + ‖Y‖ ^ 2) / ‖Y‖ ^ 2
  field_simp; /-> ⊢ ‖Y‖ ^ 2 - 2 * inner ℝ w Y + 1 = 1 - 2 * inner ℝ w Y + ‖Y‖ ^ 2 -/ ring

lemma dist_emb {ε : ℝ} (e0 : 0 < ε) (x a b) : ε * nr (a - b) = ‖ε • emb (a - x) - ε • emb (b - x)‖ := by
  rw [← smul_sub, ← map_sub, sub_sub_sub_cancel_right, norm_emb e0]

lemma project {v : Space} {R ε : ℝ} (h : |‖v‖ - R| ≤ ε) (hR : ε < R) : ∃ w : Space, ‖w‖ = R ∧ ‖v - w‖ ≤ ε := by
  have z0 : 0 < ‖v‖ := by linarith [abs_le.1 h]
  have R0 : 0 < R := by linarith [abs_le.1 h]
  refine ⟨(R / ‖v‖) • v, by rw [norm_smul_of_nonneg (by positivity)]; field_simp, ?_⟩
  --> ⊢ ‖v - (R / ‖v‖) • v‖ ≤ ε
  rwa [show v - (R / ‖v‖) • v = ((‖v‖ - R) / ‖v‖) • v by match_scalars; /-> ⊢ 1 - R / ‖v‖ * 1 = (‖v‖ - R) / ‖v‖ * 1 -/ field_simp,
    norm_smul, norm_div, norm_norm, div_mul_cancel₀ _ z0.ne']

/-- A lattice charge near the point `K` inside the ball about `x`. -/
lemma Good.pole {t s0 ε g} (hg : Good t s0 ε g) (x : Z3) {K : Space} (hK : ‖K‖ ≤ 1 - s0) : ∃ k,
    (∀ n, 1 - ε ≤ ε * nr (n - x) → Lp g (n - k) = 0) ∧
    ∀ z w, ‖ε • emb (z - x) - w‖ ≤ ε → |ε * nr (z - k) - ‖w - K‖| ≤ 3 * ε := by
  have e0 := hg.e0; have es := hg.es
  --> e0 : 0 < ε;  es : ε * 100 < s0
  obtain ⟨k, hk⟩ : ∃ k, ‖ε • emb (k - x) - K‖ ≤ 2 * ε := ⟨fl ε K + x, by simpa only [add_sub_cancel_right] using fl_near e0 K⟩
  refine ⟨k, fun n hn => hg.harm ?_, fun z w h => ?_⟩
  --> n : Z3;  hn : 1 - ε ≤ ε * nr (n - x)  ⊢ n ≠ k
  · rintro rfl; /-> hk : ‖ε • emb (n - x) - K‖ ≤ 2 * ε  ⊢ False -/ linarith [norm_emb e0 (n - x), norm_sub_norm_le (ε • emb (n - x)) K]
  --> z : Z3;  w : Space;  h : ‖ε • emb (z - x) - w‖ ≤ ε
  · rw [dist_emb e0 x]; refine (abs_norm_sub_norm_le _ _).trans ?_
    --> ⊢ ‖ε • emb (z - x) - ε • emb (k - x) - (w - K)‖ ≤ 3 * ε
    rw [sub_sub_sub_comm]; /-> ⊢ ‖ε • emb (z - x) - w - (ε • emb (k - x) - K)‖ ≤ 3 * ε -/ exact (norm_sub_le _ _).trans (by linarith)

lemma Good.inside {t s0 ε g} (hg : Good t s0 ε g) {n} (h : ε * nr n ≤ 1) : 1 ≤ t * g n := by
  have := hg.lo n 1 (by linarith [hg.s1]) (by linarith [hg.e0])
  --> this : 1 / (t * 1) ≤ g n
  rwa [mul_one, div_le_iff₀' (by linarith [hg.t1])] at this

lemma hit_le {t s0 ε g} (hg : Good t s0 ε g) (S E : Finset Z3) (x y : Z3) (hy : y ∈ S)
    (hS : ∀ z ∈ S, 1 < ε * nr (z - x)) (hE : ∀ z ∉ S, z ∈ E → ε * nr (z - x) ≤ 1) :
    Hx S (fun z => if z ∈ E then 1 else 0) y ≤ t ^ 2 / (ε * nr (y - x)) := by
  have t0 : 0 < t := by linarith [hg.t1]
  refine (mp' S _ (fun z => t * g (z - x)) (fun n hn => ?_) (fun z hz => ?_) y).trans ?_
  --> n : Z3;  hn : n ∈ S  ⊢ Lp (Hx S fun z => if z ∈ E then 1 else 0) n ≤ Lp (fun z => t * g (z - x)) n
  · have : Lp g (n - x) = 0 := hg.harm (by rintro rfl; have := hS n hn; simp at this; /-> hS : ∀ z ∈ S, 1 < ε * nr (z - n);  hE : ∀ z ∉ S, z ∈ E → ε * nr (z - n) ≤ 1;  this : 1 < 0  ⊢ False -/ linarith)
    simp [Lp_Hx hn, Lp_mul, Lp_shift g, this]
  --> z : Z3;  hz : z ∉ S  ⊢ Hx S (fun z => if z ∈ E then 1 else 0) z ≤ t * g (z - x)
  · rw [Hx_out hz]; split_ifs with h
    --> h : z ∈ E  ⊢ 1 ≤ t * g (z - x)
    exacts [hg.inside (hE z hz h), mul_nonneg t0.le (hg.nn _)]
  --> ⊢ t * g (y - x) ≤ t ^ 2 / (ε * nr (y - x))
  · linear_combination t * hg.up (y - x) (ε * nr (y - x)) (by linarith [hS y hy, hg.s1]) (by linarith [hg.e0])

/-- The potential of a charge at `a` on the axis, at radius `R` and direction cosine `X`. -/
def axial (R a X : ℝ) : ℝ := 1 / √(R ^ 2 + a ^ 2 - 2 * R * a * X)

/-- Charges on the axis give a barrier that bounds the hitting distribution on one ball. -/
lemma pole_bound {t s0 ε g} (hg : Good t s0 ε g) (s1 : s0 ≤ 0.1) (S E : Finset Z3) (x y : Z3) {L r α β : ℝ} (hy : y ∈ S)
    (hr : r = ε * nr (y - x)) (hS : ∀ z ∈ S, 1 < ε * nr (z - x)) (hE : ∀ z ∉ S, z ∈ E → ε * nr (z - x) ≤ 1)
    (hL : ∀ z ∉ E, L ≤ ε * nr (z - x)) (D : ℝ → ℝ) (T : Finset ℕ) (a c : ℕ → ℝ) (β0 : 0 ≤ β) (ha : ∀ k ∈ T, |a k| ≤ 0.9)
    (H : ∀ X, -1 ≤ X → X ≤ 1 → ∑ k ∈ T, c k * axial (max L 1) (a k) X ≤ 0 ∧
      ∀ s, 0 ≤ s → s ≤ √(r ^ 2 + 1 - 2 * r * X) + s0 → α + β * ∑ k ∈ T, c k * axial 1 (a k) X ≤ D s) :
    α * Hx S (fun z => if z ∈ E then 1 else 0) y + β * (∑ k ∈ T, c k * (1 / (r - a k)) - 20 * (t - 1) * ∑ k ∈ T, |c k|) ≤
      Hx S (fun z => if z ∈ E then D (ε * nr (z - y)) else 0) y := by
  have e0 := hg.e0; have t1 := hg.t1; have es := hg.es
  --> e0 : 0 < ε;  t1 : 1 < t;  es : ε * 100 < s0
  have t0 : 0 < t := by linarith
  have t2 := sub_pos.2 t1
  --> t2 : 0 < t - 1
  have r1 : 1 < r := hr ▸ hS y hy
  have r0 : 0 < r := by linarith
  obtain ⟨u, u1, hu⟩ : ∃ u : Space, ‖u‖ = 1 ∧ ε • emb (y - x) = r • u := ⟨(1 / r) • ε • emb (y - x), by
    --> ⊢ ‖(1 / r) • ε • emb (y - x)‖ = 1
    rw [norm_smul_of_nonneg (by positivity), norm_emb e0, ← hr]; field_simp, by match_scalars; /-> ⊢ ε * 1 = r * (1 / r * (ε * 1)) -/ field_simp⟩
  have un (b : ℝ) : ‖b • u‖ = |b| := by simp [norm_smul, u1]
  choose! q q1 q2 using fun k hk => hg.pole x (K := a k • u) (by rw [un]; /-> k : ℕ;  hk : ?m.484 k  ⊢ |a k| ≤ 1 - s0 -/ linarith [ha k hk])
  --> q : ℕ → Z3;  q1 : ∀ k ∈ T, ∀ (n : Z3), 1 - ε ≤ ε * nr (n - x) → Lp g (n - q k) = 0
  --> q2 : ∀ k ∈ T, ∀ (z : Z3) (w : Space), ‖ε • emb (z - x) - w‖ ≤ ε → |ε * nr (z - q k) - ‖w - a k • u‖| ≤ 3 * ε
  let B z := ∑ k ∈ T, c k * g (z - q k)
  obtain ⟨er, her⟩ : ∃ er, er = 10 * (t - 1) * ∑ k ∈ T, |c k| := ⟨_, rfl⟩
  have LB n (hn : 1 - ε ≤ ε * nr (n - x)) : Lp B n = 0 := by
    simp only [B, Lp_sum, Lp_mul, Lp_shift g]; /-> ⊢ ∑ x ∈ T, c x * Lp g (n - q x) = 0 -/ exact sum_eq_zero fun k hk => by simp [q1 k hk n hn]
  have close z (f : ℕ → ℝ) (h : ∀ k ∈ T, |g (z - q k) - f k| ≤ 10 * (t - 1)) : |B z - ∑ k ∈ T, c k * f k| ≤ er := by
    rw [← sum_sub_distrib, her, mul_sum]
    --> ⊢ |∑ x ∈ T, (c x * g (z - q x) - c x * f x)| ≤ ∑ i ∈ T, 10 * (t - 1) * |c i|
    refine (abs_sum_le_sum_abs _ _).trans (sum_le_sum fun k hk => ?_)
    --> k : ℕ;  hk : k ∈ T  ⊢ |c k * g (z - q k) - c k * f k| ≤ 10 * (t - 1) * |c k|
    rw [← mul_sub, abs_mul, mul_comm]; gcongr; /-> ⊢ |g (z - q k) - f k| ≤ 10 * (t - 1) -/ exact h k hk
  have dge k (hk : k ∈ T) (w : Space) : ‖w‖ - 0.9 ≤ ‖w - a k • u‖ := by linarith [norm_sub_norm_le w (a k • u), un (a k), ha k hk]
  have app z w (h1 : 1 ≤ ‖w‖) (h : ‖ε • emb (z - x) - w‖ ≤ ε) := abs_le.1 <| close z (fun k => 1 / ‖w - a k • u‖) fun k hk => by
    --> z : Z3;  w : Space;  h1 : 1 ≤ ‖w‖;  h : ‖ε • emb (z - x) - w‖ ≤ ε;  k : ℕ;  hk : k ∈ T
    --> ⊢ |g (z - q k) - 1 / ‖w - a k • u‖| ≤ 10 * (t - 1)
    have b := abs_le.1 (q2 k hk z w h)
    --> b : -(3 * ε) ≤ ε * nr (z - q k) - ‖w - a k • u‖ ∧ ε * nr (z - q k) - ‖w - a k • u‖ ≤ 3 * ε
    have d := dge k hk w
    --> d : ‖w‖ - 0.9 ≤ ‖w - a k • u‖
    generalize ‖w - a k • u‖ = s at *
    --> s : ℝ;  b : -(3 * ε) ≤ ε * nr (z - q k) - s ∧ ε * nr (z - q k) - s ≤ 3 * ε;  d : ‖w‖ - 0.9 ≤ s
    --> ⊢ |g (z - q k) - 1 / s| ≤ 10 * (t - 1)
    have sp : 0 < s := by linarith
    have up := hg.up (z - q k) s (by linarith) (by linarith)
    --> up : g (z - q k) ≤ t / s
    have lo := hg.lo (z - q k) s (by linarith) (by linarith)
    --> lo : 1 / (t * s) ≤ g (z - q k)
    have i : 1 / s ≤ 10 := by rw [div_le_iff₀ sp]; /-> ⊢ 1 ≤ 10 * s -/ linarith
    have j : 2 - t ≤ 1 / t := by rw [le_div_iff₀ t0]; /-> ⊢ (2 - t) * t ≤ 1 -/ linarith [sq_nonneg (t - 1)]
    exact abs_le.2 ⟨by linear_combination lo + 1 / s * j + (t - 1) * i, by linear_combination up + (t - 1) * i⟩
  --> app : ∀ (z : Z3) (w : Space), 1 ≤ ‖w‖ → ‖ε • emb (z - x) - w‖ ≤ ε → -er ≤ B z - ∑ k ∈ T, c k * (1 / ‖w - a k • u‖) ∧ B z - ∑ k ∈ T, c k * (1 / ‖w - a k • u‖) ≤ er
  have shell z R (R1 : 1 ≤ R) (h1 : R - ε ≤ ε * nr (z - x)) (h2 : ε * nr (z - x) ≤ R) : ∃ X, -1 ≤ X ∧ X ≤ 1 ∧
      B z ≤ ∑ k ∈ T, c k * axial R (a k) X + er ∧ ε * nr (z - y) ≤ √(R ^ 2 + r ^ 2 - 2 * R * r * X) + s0 := by
    obtain ⟨w, w1, w2⟩ := project (v := ε • emb (z - x)) (R := R) (ε := ε)
      (by rw [norm_emb e0, abs_le]; constructor <;> linarith) (by linarith)
    --> w : Space;  w1 : ‖w‖ = R;  w2 : ‖ε • emb (z - x) - w‖ ≤ ε
    have R0 : 0 < R := by linarith
    have b := abs_le.1 (abs_real_inner_div_norm_mul_norm_le_one w u)
    --> b : -1 ≤ inner ℝ w u / (‖w‖ * ‖u‖) ∧ inner ℝ w u / (‖w‖ * ‖u‖) ≤ 1
    rw [w1, u1, mul_one] at b
    --> b : -1 ≤ inner ℝ w u / R ∧ inner ℝ w u / R ≤ 1
    have e (b : ℝ) : √(R ^ 2 + b ^ 2 - 2 * R * b * (inner ℝ w u / R)) = ‖w - b • u‖ := by
      rw [← Real.sqrt_sq (norm_nonneg (w - b • u)), norm_sub_sq_real, un, sq_abs, w1, real_inner_smul_right]
      --> ⊢ √(R ^ 2 + b ^ 2 - 2 * R * b * (inner ℝ w u / R)) = √(R ^ 2 - 2 * (b * inner ℝ w u) + b ^ 2)
      congr 1; field_simp; /-> ⊢ R ^ 2 + b ^ 2 - b * 2 * inner ℝ w u = R ^ 2 - b * 2 * inner ℝ w u + b ^ 2 -/ ring
    refine ⟨_, b.1, b.2, ?_, ?_⟩
    --> ⊢ B z ≤ ∑ k ∈ T, c k * axial R (a k) (inner ℝ w u / R) + er
    · simp only [axial, e]; /-> ⊢ B z ≤ ∑ x ∈ T, c x * (1 / ‖w - a x • u‖) + er -/ linarith [app z w (by linarith) w2]
    --> ⊢ ε * nr (z - y) ≤ √(R ^ 2 + r ^ 2 - 2 * R * r * (inner ℝ w u / R)) + s0
    · rw [e, dist_emb e0 x, hu]; /-> ⊢ ‖ε • emb (z - x) - r • u‖ ≤ ‖w - r • u‖ + s0 -/ linarith [norm_sub_le_norm_sub_add_norm_sub (ε • emb (z - x)) w (r • u)]
  have far z (hz : max L 1 - ε ≤ ε * nr (z - x)) : B z ≤ er := by
    have m1 := le_max_right L 1
    --> m1 : 1 ≤ max L 1
    have inn z (h1 : max L 1 - ε ≤ ε * nr (z - x)) (h2 : ε * nr (z - x) ≤ max L 1) : B z ≤ er := by
      obtain ⟨X, x1, x2, h, -⟩ := shell z _ m1 h1 h2
      --> X : ℝ;  x1 : -1 ≤ X;  x2 : X ≤ 1;  h : B z ≤ ∑ k ∈ T, c k * axial (max L 1) (a k) X + er
      linarith [(H X x1 x2).1]
    have out z (h : 2 + t / (t - 1) < ε * nr (z - x)) : B z ≤ er := by
      refine (le_abs_self _).trans (le_trans (by simp) (close z 0 fun k hk => ?_))
      --> k : ℕ;  hk : k ∈ T  ⊢ |g (z - q k) - 0 k| ≤ 10 * (t - 1)
      have b := abs_le.1 (q2 k hk z (ε • emb (z - x)) (by simpa using e0.le))
      --> b : -(3 * ε) ≤ ε * nr (z - q k) - ‖ε • emb (z - x) - a k • u‖ ∧ ε * nr (z - q k) - ‖ε • emb (z - x) - a k • u‖ ≤ 3 * ε
      have d := dge k hk (ε • emb (z - x))
      --> d : ‖ε • emb (z - x)‖ - 0.9 ≤ ‖ε • emb (z - x) - a k • u‖
      have o : 1 ≤ t / (t - 1) := by rw [le_div_iff₀ t2]; /-> ⊢ 1 * (t - 1) ≤ t -/ linarith
      rw [norm_emb e0] at d
      --> d : ε * nr (z - x) - 0.9 ≤ ‖ε • emb (z - x) - a k • u‖
      rw [Pi.zero_apply, sub_zero, abs_of_nonneg (hg.nn _)]
      --> ⊢ g (z - q k) ≤ 10 * (t - 1)
      refine (hg.up _ (t / (t - 1)) (by linarith) (by linarith)).trans ?_
      --> ⊢ t / (t / (t - 1)) ≤ 10 * (t - 1)
      rw [div_div_cancel₀ t0.ne']; /-> ⊢ t - 1 ≤ 10 * (t - 1) -/ linarith
    obtain ⟨A, hA⟩ : ∃ A : Finset Z3, ∀ n, n ∈ A ↔ ε * nr (n - x) ≤ 2 + t / (t - 1) ∧ max L 1 < ε * nr (n - x) :=
      ⟨((ball ((2 + t / (t - 1)) / ε)).preimage (· - x) sub_left_injective.injOn).filter fun n => max L 1 < ε * nr (n - x),
        fun n => by rw [mem_filter, mem_preimage, mem_ball, le_div_iff₀' e0]⟩
    have bd m (h1 : m ∉ A) (h2 : max L 1 - ε ≤ ε * nr (m - x)) : B m ≤ er := by
      rcases not_and_or.1 ((hA m).not.1 h1) with h | h
      --> h : ¬ε * nr (m - x) ≤ 2 + t / (t - 1)
      exacts [out m (not_le.1 h), inn m h2 (not_lt.1 h)]
    by_cases h : z ∈ A
    --> h : z ∈ A
    · exact mp A B (fun _ => er) (fun n hn => by rw [Lp_const, LB n (by linarith [(hA n).1 hn])])
        (fun n hn m hm adj => bd m hm (by linear_combination ((hA n).1 hn).2 + ε * adj.ge x)) z h
    --> h : z ∉ A
    · exact bd z h hz
  have main := mp S (fun z => α * Hx S (fun z => if z ∈ E then 1 else 0) z + β * (B z - er))
    (Hx S fun z => if z ∈ E then D (ε * nr (z - y)) else 0) (fun n hn => by
      --> n : Z3;  hn : n ∈ S
      --> ⊢ Lp (fun z => α * Hx S (fun z => if z ∈ E then 1 else 0) z + β * (B z - er)) n ≤ Lp (Hx S fun z => …) n
      simp [Lp_add, Lp_sub, Lp_mul, Lp_const, Lp_Hx hn, LB n (by linarith [hS n hn])]) (fun n hn z hz adj => ?_) y hy
  --> main : α * Hx S (fun z => if z ∈ E then 1 else 0) y + β * (B y - er) ≤ Hx S (fun z => if z ∈ E then D (ε * nr (z - y)) else 0) y
  · have b := (app y (r • u) (by rw [un, abs_of_pos r0]; exact r1.le) (by rw [hu]; simpa using e0.le)).1
    --> b : -er ≤ B y - ∑ k ∈ T, c k * (1 / ‖r • u - a k • u‖)
    rw [sum_congr rfl (g := fun k => c k * (1 / (r - a k))) fun k hk => by
      --> k : ℕ;  hk : k ∈ T  ⊢ c k * (1 / ‖r • u - a k • u‖) = c k * (1 / (r - a k))
      rw [← sub_smul, un, abs_of_pos (by linarith [abs_le.1 (ha k hk)])]] at b
    --> b : -er ≤ B y - ∑ k ∈ T, c k * (1 / (r - a k))
    linear_combination main + β * b + 2 * β * her
  --> n : Z3;  hn : n ∈ S;  z : Z3;  hz : z ∉ S;  adj : Adj n z
  --> ⊢ α * Hx S (fun z => if z ∈ E then 1 else 0) z + β * (B z - er) ≤ Hx S … z
  have z1 : 1 - ε ≤ ε * nr (z - x) := by linear_combination hS n hn + ε * adj.ge x
  simp only [Hx_out hz]
  --> ⊢ (α * if z ∈ E then 1 else 0) + β * (B z - er) ≤ if z ∈ E then D (ε * nr (z - y)) else 0
  split_ifs with h
  --> h : z ∈ E  ⊢ α * 1 + β * (B z - er) ≤ D (ε * nr (z - y))
  · obtain ⟨X, x1, x2, h1, h2⟩ := shell z 1 le_rfl z1 (hE z hz h)
    --> X : ℝ;  x1 : -1 ≤ X;  x2 : X ≤ 1;  h1 : B z ≤ ∑ k ∈ T, c k * axial 1 (a k) X + er
    --> h2 : ε * nr (z - y) ≤ √(1 ^ 2 + r ^ 2 - 2 * 1 * r * X) + s0
    rw [one_pow, mul_one, add_comm 1] at h2
    --> h2 : ε * nr (z - y) ≤ √(r ^ 2 + 1 - 2 * r * X) + s0
    linear_combination (H X x1 x2).2 _ (mul_nonneg e0.le (nr_nonneg _)) h2 + β * h1
  --> h : z ∉ E  ⊢ α * 0 + β * (B z - er) ≤ 0
  · linear_combination β * far z (sub_le_iff_le_add.2 (max_le (by linarith [hL z h]) (by linarith)))

/-- The harmonic measure. -/
lemma exists_nu (S : Finset Z3) {x} (hx : x ∈ S) : ∃ (B : Finset Z3) (ν : Z3 → ℝ), (∀ w ∈ B, w ∉ S ∧ 0 ≤ ν w) ∧
    ∀ v : Z3 → ℝ, (∀ n ∈ S, Lp v n = 0) → v x = ∑ w ∈ B, ν w * v w := by
  obtain ⟨B, hB, hs⟩ := sbp S
  --> B : Finset Z3;  hB : ∀ z ∈ B, z ∉ S
  --> hs : ∀ (u v : Z3 → ℝ), (∀ n ∉ S, u n = 0) → ∑ n ∈ S, u n * Lp v n = ∑ n ∈ S, Lp u n * v n + ∑ n ∈ B, Lp u n * v n
  refine ⟨B, fun w => -Lp (Gr S fun n => if n = x then 1 else 0) w, fun w hw => ⟨hB w hw, neg_nonneg.2
    (Lp_nonpos fun m => (Gr_out (hB w hw)).le.trans (Gr_nonneg (fun n _ => by split_ifs <;> simp) m))⟩, fun v hv => ?_⟩
  --> v : Z3 → ℝ;  hv : ∀ n ∈ S, Lp v n = 0
  --> ⊢ v x = ∑ w ∈ B, (fun w => -Lp (Gr S fun n => if n = x then 1 else 0) w) w * v w
  have := hs (Gr S fun n => if n = x then 1 else 0) v fun n => Gr_out
  --> this : ∑ n ∈ S, Gr S (fun n => if n = x then 1 else 0) n * Lp v n = ∑ n ∈ S, Lp (Gr S fun n => if n = x then 1 else 0) n * v n + ∑ n ∈ B, Lp (Gr S fun n => if n = x then 1 else 0) n * v n
  rw [sum_eq_zero fun n hn => by rw [hv n hn, mul_zero], sum_congr (s₁ := S) rfl fun n hn => by rw [Lp_Gr hn]] at this
  --> this : 0 = ∑ n ∈ S, (if n = x then 1 else 0) * v n + ∑ n ∈ B, Lp (Gr S fun n => if n = x then 1 else 0) n * v n
  simp [hx] at this ⊢; /-> this : 0 = v x + ∑ n ∈ B, Lp (Gr S fun n => if n = x then 1 else 0) n * v n  ⊢ v x = -∑ x_1 ∈ B, Lp (Gr S fun n => if n = x then 1 else 0) x_1 * v x_1 -/ linarith

lemma Good.slope {t s0 ε g} (hg : Good t s0 ε g) {dir : Space} (n1 : ‖dir‖ ≤ 1) {n} (hn : s0 ≤ ε * nr n) :
    ∃ X, |X| ≤ 1 ∧ inner ℝ dir (ε • emb n) = ε * nr n * X ∧
      |inner ℝ dir (grad g n) / ε + X / (ε * nr n) ^ 2| ≤ (t - 1) / (ε * nr n) ^ 2 := by
  have e0 := hg.e0
  --> e0 : 0 < ε
  have sp : 0 < ε * nr n := by linarith [hg.es]
  have a := abs_le.2 (unit_inner n1 (ε • emb n))
  --> a : |inner ℝ dir (ε • emb n)| ≤ ‖ε • emb n‖
  have b := (abs_le.2 (unit_inner n1 _)).trans (hg.gr2 n hn)
  --> b : |inner ℝ dir ((1 / ε) • grad g n + (1 / (ε * nr n) ^ 3) • ε • emb n)| ≤ (t - 1) / (ε * nr n) ^ 2
  rw [norm_emb e0] at a
  --> a : |inner ℝ dir (ε • emb n)| ≤ ε * nr n
  generalize ε * nr n = s at *; generalize ε • emb n = w at *
  --> s : ℝ;  hn : s0 ≤ s;  sp : 0 < s;  w : Space;  a : |inner ℝ dir w| ≤ s
  --> b : |inner ℝ dir ((1 / ε) • grad g n + (1 / s ^ 3) • w)| ≤ (t - 1) / s ^ 2
  --> ⊢ ∃ X, |X| ≤ 1 ∧ inner ℝ dir w = s * X ∧ |inner ℝ dir (grad g n) / ε + X / s ^ 2| ≤ (t - 1) / s ^ 2
  refine ⟨inner ℝ dir w / s, by rwa [abs_div, abs_of_pos sp, div_le_one sp], by field_simp, le_trans (le_of_eq ?_) b⟩
  --> ⊢ |inner ℝ dir (grad g n) / ε + inner ℝ dir w / s / s ^ 2| = |inner ℝ dir ((1 / ε) • grad g n + (1 / s ^ 3) • w)|
  simp only [inner_add_right, real_inner_smul_right]; congr 1; /-> ⊢ … = 1 / ε * inner ℝ dir (grad g n) + 1 / s ^ 3 * inner ℝ dir w -/ field_simp

/-- Harnack's gradient estimate. -/
lemma harnack {t s0 ε g} (hg : Good t s0 ε g) (s1 : s0 ≤ 0.001) (t2 : t ≤ 1.00001) {dir : Space} (n1 : ‖dir‖ ≤ 1)
    (S : Finset Z3) (x) {L : ℝ} (L1 : 0.6 ≤ L) (hL : ∀ z ∉ S, L ≤ ε * nr (z - x)) (h : Z3 → ℝ) (h0 : ∀ n, 0 ≤ h n)
    (h1 : ∀ n ∈ S, Lp h n = 0) : inner ℝ dir (grad h x) / ε ≤ 3.05 / L * h x := by
  have e0 := hg.e0; have t1 := hg.t1; have es := hg.es
  --> e0 : 0 < ε;  t1 : 1 < t;  es : ε * 100 < s0
  have L0 : 0 < L := by linarith
  have t0 : 0 < t := by linarith
  have inn (v : Space) : inner ℝ dir v = ∑ k, dir k * v k := by simp [PiLp.inner_apply, mul_comm]
  let w z := 3.05 / L * g (z - x) + inner ℝ dir (grad g (z - x)) / ε + inner ℝ dir (ε • emb (z - x)) / L ^ 3 - 3.051 / L ^ 2
  have Lw z : Lp w z = 3.05 / L * Lp g (z - x) + (∑ k, dir k * ((Lp g (z - (x - ee k)) - Lp g (z - (x + ee k))) / 2)) / ε := by
    have a : Lp (fun z => inner ℝ dir (ε • emb (z - x))) z = 0 := sum_eq_zero fun k _ => by
      --> k : Fin 3;  x✝ : k ∈ univ
      --> ⊢ 2 * (fun z => inner ℝ dir (ε • emb (z - x))) z - (fun z => inner ℝ dir (ε • emb (z - x))) (z + ee k) - (fun z => inner ℝ dir (ε • emb (z - x))) (z - ee k) = 0
      simp only [map_sub, map_add, real_inner_smul_right, inner_add_right, inner_sub_right]; /-> ⊢ 2 * (ε * (inner ℝ dir (emb z) - inner ℝ dir (emb x))) - ε * (inner ℝ dir (emb z) + inner ℝ dir (emb (ee k)) - inner ℝ dir (emb x)) - ε * (inner ℝ dir (emb z) - inner ℝ dir (emb (ee k)) - inner ℝ dir (emb x)) = 0 -/ ring
    simp only [w, Lp_sub, Lp_add, Lp_div, Lp_mul, a, Lp_const]
    --> ⊢ 3.05 / L * Lp (fun n => g (n - x)) z + Lp (fun n => inner ℝ dir (grad g (n - x))) z / ε + 0 / L ^ 3 - 0 / L ^ 2 = 3.05 / L * Lp g (z - x) + (∑ x_1, dir.ofLp x_1 * ((Lp g (z - (x - ee x_1)) - Lp g (z - (x + ee x_1))) / 2)) / ε
    simp only [inn, grad_apply, Lp_sum, Lp_mul, Lp_div, Lp_sub, sub_add, sub_sub, Lp_shift g]; /-> ⊢ … + 0 / L ^ 3 - 0 / L ^ 2 = 3.05 / L * Lp g (z - x) + (∑ x_1, dir.ofLp x_1 * ((Lp g (z - (x - ee x_1)) - Lp g (z - (x + ee x_1))) / 2)) / ε -/ ring
  have est z (u : ℝ) (hu : ε * nr (z - x) = L * u) (u1 : 0.95 ≤ u) (u2 : u ≤ 1) :
      |L ^ 2 * w z - (3.05 / u - 3.051)| ≤ 1 / u ^ 2 - u + 0.0001 := by
    have u0 : 0 < u := by linarith
    have ss : s0 ≤ L * u := by nlinarith
    obtain ⟨X, x1, x2, x3⟩ := hg.slope n1 (hu ▸ ss)
    --> X : ℝ;  x1 : |X| ≤ 1;  x2 : inner ℝ dir (ε • emb (z - x)) = ε * nr (z - x) * X
    --> x3 : |inner ℝ dir (grad g (z - x)) / ε + X / (ε * nr (z - x)) ^ 2| ≤ (t - 1) / (ε * nr (z - x)) ^ 2
    have up := hg.up (z - x) _ ss (by linarith); have lo := hg.lo (z - x) _ ss (by linarith)
    --> up : g (z - x) ≤ t / (L * u);  lo : 1 / (t * (L * u)) ≤ g (z - x)
    have i1 : 1 / u ≤ 2 := by rw [div_le_iff₀ u0]; /-> ⊢ 1 ≤ 2 * u -/ linarith
    have i2 : 1 / u ^ 2 ≤ 2 := by rw [div_le_iff₀ (by positivity)]; /-> ⊢ 1 ≤ 2 * u ^ 2 -/ nlinarith
    have i3 : 0 ≤ 1 / u ^ 2 - u := sub_nonneg.2 (u2.trans (one_le_one_div (by positivity) (by nlinarith)))
    have j : 2 - t ≤ 1 / t := by rw [le_div_iff₀ t0]; linarith [sq_nonneg (t - 1)]
    have t3 := sub_pos.2 t1
    --> t3 : 0 < t - 1
    have a1 : |L * g (z - x) - 1 / u| ≤ 0.00002 := by
      have a : L * g (z - x) ≤ t / u := by grw [up]; apply le_of_eq; /-> ⊢ L * (t / (L * u)) = t / u -/ field_simp
      have b : 1 / (t * u) ≤ L * g (z - x) := by grw [← lo]; apply le_of_eq; /-> ⊢ 1 / (t * u) = L * (1 / (t * (L * u))) -/ field_simp
      exact abs_le.2 ⟨by linear_combination b + 1 / u * j + (t - 1) * i1 + 2 * t2, by linear_combination a + (t - 1) * i1 + 2 * t2⟩
    rw [hu] at x2 x3
    --> x2 : inner ℝ dir (ε • emb (z - x)) = L * u * X
    --> x3 : |inner ℝ dir (grad g (z - x)) / ε + X / (L * u) ^ 2| ≤ (t - 1) / (L * u) ^ 2
    have a2 : |L ^ 2 * (inner ℝ dir (grad g (z - x)) / ε + X / (L * u) ^ 2)| ≤ (t - 1) * (1 / u ^ 2) := by
      rw [abs_mul, abs_sq]; grw [x3]; apply le_of_eq; /-> ⊢ L ^ 2 * ((t - 1) / (L * u) ^ 2) = (t - 1) * (1 / u ^ 2) -/ field_simp
    grw [i2, t2] at a2
    --> a2 : |L ^ 2 * (inner ℝ dir (grad g (z - x)) / ε + X / (L * u) ^ 2)| ≤ (1.00001 - 1) * 2
    have a3 : |X * (1 / u ^ 2 - u)| ≤ 1 / u ^ 2 - u := by rw [abs_mul, abs_of_nonneg i3]; /-> ⊢ |X| * (1 / u ^ 2 - u) ≤ 1 / u ^ 2 - u -/ exact mul_le_of_le_one_left i3 x1
    have e : L ^ 2 * w z - (3.05 / u - 3.051) = 3.05 * (L * g (z - x) - 1 / u) +
        L ^ 2 * (inner ℝ dir (grad g (z - x)) / ε + X / (L * u) ^ 2) - X * (1 / u ^ 2 - u) := by
      simp only [w, x2]; field_simp; /-> ⊢ u * (u * (L * (3.05 * g (z - x) * ε + L * inner ℝ dir (grad g (z - x))) + ε * u * X - ε * 3.051) - ε * (3.05 - u * 3.051)) = 3.05 * ε * u * (L * g (z - x) * u - 1) + (L ^ 2 * inner ℝ dir (grad g (z - x)) * u ^ 2 + ε * X) - ε * X * (1 - u ^ 3) -/ ring
    rw [e]; rw [abs_le] at a1 a2 a3 ⊢; constructor <;> linarith
  have wi z (a : 0.95 * L ≤ ε * nr (z - x)) (b : ε * nr (z - x) ≤ 0.9501 * L) : 0 ≤ w z := by
    rw [← le_div_iff₀ L0] at a; rw [← div_le_iff₀ L0] at b
    --> a : 0.95 ≤ ε * nr (z - x) / L;  b : ε * nr (z - x) / L ≤ 0.9501
    have c := (abs_le.1 (est z _ (mul_div_cancel₀ _ L0.ne').symm a (by linarith))).1
    --> c : -(1 / (ε * nr (z - x) / L) ^ 2 - ε * nr (z - x) / L + 1e-4) ≤ L ^ 2 * w z - (3.05 / (ε * nr (z - x) / L) - 3.051)
    generalize ε * nr (z - x) / L = u at *
    --> u : ℝ;  a : 0.95 ≤ u;  b : u ≤ 0.9501;  c : -(1 / u ^ 2 - u + 1e-4) ≤ L ^ 2 * w z - (3.05 / u - 3.051)
    have u0 : 0 < u := by linarith
    have i1 : 3.05 / 0.9501 ≤ 3.05 / u := by gcongr
    have i2 : 1 / u ^ 2 ≤ 1 / 0.95 ^ 2 := by gcongr
    refine nonneg_of_mul_nonneg_right ?_ (sq_pos_of_pos L0)
    --> ⊢ 0 ≤ L ^ 2 * w z
    linear_combination (norm := skip) c + i1 + i2 + a
    --> ⊢ 0 + (L ^ 2 * w z - (3.05 / u - 3.051) + 3.05 / u + 1 / 0.95 ^ 2 + u) - (L ^ 2 * w z + (-(1 / u ^ 2 - u + 1e-4) + 3.05 / 0.9501 + 1 / u ^ 2 + 0.95)) ≤ 0
    ring_nf; /-> ⊢ -36190529 / 34298610000 ≤ 0 -/ norm_num
  have wo z (a : 0.9999 * L ≤ ε * nr (z - x)) (b : ε * nr (z - x) ≤ L) : w z ≤ 0 := by
    rw [← le_div_iff₀ L0] at a; rw [← div_le_one L0] at b
    --> a : 0.9999 ≤ ε * nr (z - x) / L;  b : ε * nr (z - x) / L ≤ 1
    have c := (abs_le.1 (est z _ (mul_div_cancel₀ _ L0.ne').symm (by linarith) b)).2
    --> c : L ^ 2 * w z - (3.05 / (ε * nr (z - x) / L) - 3.051) ≤ 1 / (ε * nr (z - x) / L) ^ 2 - ε * nr (z - x) / L + 1e-4
    generalize ε * nr (z - x) / L = u at *
    --> u : ℝ;  a : 0.9999 ≤ u;  b : u ≤ 1;  c : L ^ 2 * w z - (3.05 / u - 3.051) ≤ 1 / u ^ 2 - u + 1e-4
    have i1 : 3.05 / u ≤ 3.05 / 0.9999 := by gcongr
    have i2 : 1 / u ^ 2 ≤ 1 / 0.9999 ^ 2 := by gcongr
    refine nonpos_of_mul_nonpos_right ?_ (sq_pos_of_pos L0)
    --> ⊢ L ^ 2 * w z ≤ 0
    linear_combination (norm := skip) c + i1 + i2 + a
    --> ⊢ L ^ 2 * w z + (1 / u ^ 2 - u + 1e-4 + 3.05 / 0.9999 + 1 / 0.9999 ^ 2 + u) - (0 + (L ^ 2 * w z - (3.05 / u - 3.051) + 3.05 / u + 1 / u ^ 2 + 0.9999)) ≤ 0
    ring_nf; /-> ⊢ -73720127 / 249950002500 ≤ 0 -/ norm_num
  clear est; clear_value w
  let v z := if ε * nr (z - x) ≤ 0.9501 * L then w z else if ε * nr (z - x) < 0.9999 * L then max (w z) 0 else 0
  have vout z (hz : z ∉ S) : v z = 0 := by have := hL z hz; simp only [v]; /-> this : L ≤ ε * nr (z - x)  ⊢ (if ε * nr (z - x) ≤ 0.9501 * L then w z else if ε * nr (z - x) < 0.9999 * L then max (w z) 0 else 0) = 0 -/ split_ifs <;> linarith
  have zero z (a : 0.9501 * L < ε * nr (z - x)) (b : v z = 0) : Lp v z ≤ 0 := by
    have k m (adj : Adj z m) : 0 ≤ v m := by
      simp only [v]; split_ifs with c
      --> c : ε * nr (m - x) ≤ 0.9501 * L  ⊢ 0 ≤ w m
      exacts [wi m (by nlinarith [adj.ge x]) c, le_max_right _ _, le_rfl]
    exact sum_nonpos fun j _ => by linarith [k _ ⟨j, .inl rfl⟩, k _ ⟨j, .inr rfl⟩]
  have Lv z : Lp v z ≤ Lp w z := by
    obtain ⟨a, b⟩ | ⟨a, b⟩ : ε * nr (z - x) < 0.9999 * L ∧ v z = w z ∨ 0.9501 * L < ε * nr (z - x) ∧ v z = 0 := by
      simp only [v]; split_ifs with a b
      --> a : ε * nr (z - x) ≤ 0.9501 * L
      --> ⊢ ε * nr (z - x) < 0.9999 * L ∧ w z = w z ∨ 0.9501 * L < ε * nr (z - x) ∧ w z = 0
      exacts [.inl ⟨by linarith, rfl⟩, (max_choice _ _).imp (⟨b, ·⟩) (⟨not_le.1 a, ·⟩), .inr ⟨not_le.1 a, rfl⟩]
    · have k m (adj : Adj z m) : w m ≤ v m := by
        simp only [v]; split_ifs with c d
        --> c : ε * nr (m - x) ≤ 0.9501 * L  ⊢ w m ≤ w m
        exacts [le_rfl, le_max_left _ _, wo m (not_lt.1 d) (by nlinarith [adj.le x])]
      exact sum_le_sum fun j _ => by linarith [k _ ⟨j, .inl rfl⟩, k _ ⟨j, .inr rfl⟩]
    · have k m (hm : nr (m - x) ≤ 1) : Lp g (z - m) = 0 := hg.harm (by rintro rfl; /-> hm : nr (z - x) ≤ 1  ⊢ False -/ nlinarith)
      refine (zero z a b).trans ?_
      --> ⊢ 0 ≤ Lp w z
      simp [Lw, k x (by simp), fun j => k (x + ee j) (by simp), fun j => k (x - ee j) (by simp)]
  obtain ⟨B, hB, hs⟩ := sbp S
  --> B : Finset Z3;  hB : ∀ z ∈ B, z ∉ S
  --> hs : ∀ (u v : Z3 → ℝ), (∀ n ∉ S, u n = 0) → ∑ n ∈ S, u n * Lp v n = ∑ n ∈ S, Lp u n * v n + ∑ n ∈ B, Lp u n * v n
  have a := hs v h vout
  --> a : ∑ n ∈ S, v n * Lp h n = ∑ n ∈ S, Lp v n * h n + ∑ n ∈ B, Lp v n * h n
  rw [sum_eq_zero fun n hn => by rw [h1 n hn, mul_zero]] at a
  --> a : 0 = ∑ n ∈ S, Lp v n * h n + ∑ n ∈ B, Lp v n * h n
  have b : ∑ n ∈ B, Lp v n * h n ≤ 0 := sum_nonpos fun n hn =>
    mul_nonpos_of_nonpos_of_nonneg (zero n (by linarith [hL n (hB n hn)]) (vout n (hB n hn))) (h0 n)
  have c := sum_le_sum fun n (_ : n ∈ S) => mul_le_mul_of_nonneg_right (Lv n) (h0 n)
  --> c : ∑ i ∈ S, Lp v i * h i ≤ ∑ i ∈ S, Lp w i * h i
  have k m (hm : nr (m - x) ≤ 1) : h m = ε / (4 * Real.pi) * ∑ n ∈ S, Lp g (n - m) * h n := by
    have : m ∈ S := by by_contra c; /-> c : m ∉ S  ⊢ False -/ nlinarith [hL m c]
    simp [hg.lap, sub_eq_zero, this]; /-> ⊢ h m = ε / (4 * Real.pi) * (4 * Real.pi / ε * h m) -/ field_simp
  have e : 3.05 / L * h x - inner ℝ dir (grad h x) / ε = ε / (4 * Real.pi) * ∑ n ∈ S, Lp w n * h n := by
    have p j := k (x + ee j) (by simp); have q j := k (x - ee j) (by simp)
    --> p : ∀ (j : Fin 3), h (x + ee j) = ε / (4 * Real.pi) * ∑ n ∈ S, Lp g (n - (x + ee j)) * h n
    --> q : ∀ (j : Fin 3), h (x - ee j) = ε / (4 * Real.pi) * ∑ n ∈ S, Lp g (n - (x - ee j)) * h n
    simp only [inn, grad_apply, Lw, Fin.sum_univ_three]
    rw [k x (by simp), p 0, p 1, p 2, q 0, q 1, q 2]
    simp only [mul_sum, sum_div, ← sum_add_distrib, ← sum_sub_distrib]
    exact sum_congr rfl fun n _ => by ring
  rw [← sub_nonneg, e]; /-> ⊢ 0 ≤ ε / (4 * Real.pi) * ∑ n ∈ S, Lp w n * h n -/ exact mul_nonneg (by positivity) (by linarith)

/-- Most of the reflected potential is a multiple of the centre's own, whose gradient is known. -/
lemma reflected {t s0 ε g} (hg : Good t s0 ε g) (s1 : s0 ≤ 0.001) (t2 : t ≤ 1.00001) {dir : Space} (n1 : ‖dir‖ ≤ 1)
    (S : Finset Z3) (x) (hx : x ∈ S) {L : ℝ} (L1 : 0.6 ≤ L) (hL : ∀ z ∉ S, L ≤ ε * nr (z - x)) (ϱ : Z3 → ℝ) {c : ℝ} (c0 : 0 ≤ c)
    (h0 : ∀ z ∉ S, c * (t / (ε * nr (z - x))) ≤ ϱ z) (h1 : ∀ n ∈ S, Lp ϱ n = 0) :
    inner ℝ dir (grad ϱ x) / ε ≤ 3.05 / L * ϱ x - c * Hx S (fun w => 3.05 / L * g (w - x) + inner ℝ dir (grad g (w - x)) / ε) x := by
  obtain ⟨B, ν, hB, hν⟩ := exists_nu S hx
  --> B : Finset Z3;  ν : Z3 → ℝ;  hB : ∀ w ∈ B, w ∉ S ∧ 0 ≤ ν w
  --> hν : ∀ (v : Z3 → ℝ), (∀ n ∈ S, Lp v n = 0) → v x = ∑ w ∈ B, ν w * v w
  let v y := ∑ w ∈ B, ν w * g (w - y)
  have Lh n (hn : n ∈ S) : Lp (fun y => ϱ y - c * v y) n = 0 := by
    simp only [v, Lp_sub, Lp_mul, Lp_sum, Lp_refl g, h1 n hn]
    --> ⊢ 0 - c * ∑ x ∈ B, ν x * Lp g (x - n) = 0
    rw [sum_eq_zero fun w hw => by rw [hg.harm (by rintro rfl; exact (hB w hw).1 hn), mul_zero]]; /-> ⊢ 0 - c * 0 = 0 -/ simp
  have a := harnack hg s1 t2 n1 S x L1 hL _ (mp' S (fun _ => 0) _ (fun n hn => ((Lp_const _ _).trans (Lh n hn).symm).le) fun z hz => by
    --> z : Z3;  hz : z ∉ S  ⊢ 0 ≤ ϱ z - c * v z
    have b : g (x - z) = v z := hν (fun w => g (w - z)) fun n hn => (Lp_shift g _ _).trans (hg.harm fun e => hz (e ▸ hn))
    linear_combination h0 z hz - c * b + c * hg.up (x - z) (ε * nr (z - x)) (by linarith [hL z hz])
      (by rw [nr_comm]; linarith [hg.e0])) Lh
  --> a : inner ℝ dir (grad (fun y => ϱ y - c * v y) x) / ε ≤ 3.05 / L * (ϱ x - c * v x)
  have e : grad (fun y => ϱ y - c * v y) x = grad ϱ x + c • -grad v x := by ext k; simp; /-> k : Fin 3  ⊢ (ϱ (x + ee k) - c * v (x + ee k) - (ϱ (x - ee k) - c * v (x - ee k))) / 2 = (ϱ (x + ee k) - ϱ (x - ee k)) / 2 + -(c * ((v (x + ee k) - v (x - ee k)) / 2)) -/ ring
  rw [e, ← grad_sum, inner_add_right, real_inner_smul_right] at a
  --> a : (inner ℝ dir (grad ϱ x) + c * inner ℝ dir (∑ z ∈ B, ν z • grad g (z - x))) / ε ≤ 3.05 / L * (ϱ x - c * v x)
  have f : Hx S (fun w => 3.05 / L * g (w - x) + inner ℝ dir (grad g (w - x)) / ε) x =
      3.05 / L * v x + inner ℝ dir (∑ z ∈ B, ν z • grad g (z - x)) / ε := by
    rw [hν (Hx S _) fun n => Lp_Hx, inner_sum, mul_sum, sum_div, ← sum_add_distrib]
    --> ⊢ ∑ w ∈ B, ν w * Hx S … w = ∑ x_1 ∈ B, (3.05 / L * (ν x_1 * g (x_1 - x)) + inner ℝ dir (ν x_1 • grad g (x_1 - x)) / ε)
    exact sum_congr rfl fun w hw => by rw [Hx_out (hB w hw).1, real_inner_smul_right]; /-> w : Z3;  hw : w ∈ B  ⊢ ν w * (3.05 / L * g (w - x) + inner ℝ dir (grad g (w - x)) / ε) = 3.05 / L * (ν w * g (w - x)) + ν w * inner ℝ dir (grad g (w - x)) / ε -/ ring
  rw [f]; /-> ⊢ inner ℝ dir (grad ϱ x) / ε ≤ 3.05 / L * ϱ x - c * (3.05 / L * v x + inner ℝ dir (∑ z ∈ B, ν z • grad g (z - x)) / ε) -/ linear_combination a

/-- The least that a hit at distance `s` from a ball shields it from a point at distance `r`. -/
def shield (r s : ℝ) : ℝ := if 2 ≤ s then 1 / (r + s) - 1 / (r * s + 1) else 0

lemma shield_le {r s a b : ℝ} (r1 : 1 ≤ r) (s1 : 1 ≤ s) (a0 : 0 < a) (b0 : 0 < b) (h1 : a ≤ r + s)
    (h2 : b ^ 2 = a ^ 2 + (r ^ 2 - 1) * (s ^ 2 - 1)) : 1 / (r + s) - 1 / (r * s + 1) ≤ 1 / a - 1 / b := by
  have c0 : 0 ≤ (r ^ 2 - 1) * (s ^ 2 - 1) := mul_nonneg (by nlinarith) (by nlinarith)
  have h3 : b ≤ r * s + 1 := (abs_le_of_sq_le_sq' (by linarith [pow_le_pow_left₀ a0.le h1 2]) (by positivity)).2
  calc _ = (r ^ 2 - 1) * (s ^ 2 - 1) / ((r + s) * (r * s + 1) * (r + s + (r * s + 1))) := by field_simp; /-> ⊢ (r * s + 1 - (r + s)) * (r + s + (r * s + 1)) = (r ^ 2 - 1) * (s ^ 2 - 1) -/ ring
    _ ≤ (r ^ 2 - 1) * (s ^ 2 - 1) / (a * b * (a + b)) := by gcongr
    _ = _ := by field_simp; /-> ⊢ (r ^ 2 - 1) * (s ^ 2 - 1) = (a + b) * (b - a) -/ linarith

/-- The other obstacles lower the chance of hitting a ball, by Kelvin's images. -/
lemma shield_bound {t s0 ε g} (hg : Good t s0 ε g) (ts : t ^ 4 ≤ 1 + s0 / 2) (S E : Finset Z3) (x y : Z3) {r : ℝ}
    (hy : y ∈ S) (hx : x ∈ E) (SE : S ⊆ E) (hr : r = ε * nr (y - x)) (hS : ∀ z ∈ S, 1 < ε * nr (z - x))
    (hE : ∀ z ∉ S, z ∈ E → ε * nr (z - x) ≤ 1) :
    Hx S (fun z => if z ∈ E then 1 else 0) y ≤ Hx E (fun w => 1 / r + s0 - shield r (ε * nr (w - x))) x := by
  have e0 := hg.e0; have t1 := hg.t1; have es := hg.es; have s1 := hg.s1
  --> e0 : 0 < ε;  t1 : 1 < t;  es : ε * 100 < s0;  s1 : s0 ≤ 1 / 2
  have t0 : 0 < t := by linarith
  have r1 : 1 < r := hr ▸ hS y hy
  have r0 : 0 < r := by linarith
  have sp : 0 < s0 := by linarith
  have gy : t * g (y - x) ≤ 1 / r + s0 / 2 := by
    linear_combination t * hg.up (y - x) r (by linarith) (by linarith) +
      1 / r * (pow_le_pow_right₀ t1.le (show 2 ≤ 4 by norm_num)).trans ts + s0 / 2 * (div_le_one r0).2 r1.le
  have img w (hw : w ∉ E) : ∃ k : Z3 → ℝ, (∀ n ∈ S, Lp k n = 0) ∧ (∀ n, 0 ≤ k n) ∧
      (∀ z, 1 - ε ≤ ε * nr (z - x) → ε * nr (z - x) ≤ 1 → g (z - w) ≤ k z) ∧
      shield r (ε * nr (w - x)) - s0 / 2 ≤ t * (g (y - w) - k y) := by
    unfold shield; split_ifs with h
    swap
    --> h : ¬2 ≤ ε * nr (w - x)
    --> ⊢ ∃ k, (∀ n ∈ S, Lp k n = 0) ∧ (∀ (n : Z3), 0 ≤ k n) ∧ … ∧ 0 - s0 / 2 ≤ t * (g (y - w) - k y)
    · exact ⟨fun z => g (z - w), fun n hn => (Lp_shift g _ _).trans (hg.harm fun e => hw (e ▸ SE hn)), fun n => hg.nn _,
        fun _ _ _ => le_rfl, by linarith⟩
    --> h : 2 ≤ ε * nr (w - x)
    --> ⊢ ∃ k, (∀ n ∈ S, Lp k n = 0) ∧ (∀ (n : Z3), 0 ≤ k n) ∧ … ∧ 1 / (r + ε * nr (w - x)) - 1 / (r * (ε * nr (w - x)) + 1) - s0 / 2 ≤ t * (g (y - w) - k y)
    have Vd z := dist_emb e0 x z w
    --> Vd : ∀ (z : Z3), ε * nr (z - w) = ‖ε • emb (z - x) - ε • emb (w - x)‖
    rw [← norm_emb e0] at h hr ⊢
    --> hr : r = ‖ε • emb (y - x)‖;  h : 2 ≤ ‖ε • emb (w - x)‖
    --> ⊢ ∃ k, (∀ n ∈ S, Lp k n = 0) ∧ (∀ (n : Z3), 0 ≤ k n) ∧ … ∧ 1 / (r + ‖ε • emb (w - x)‖) - 1 / (r * ‖ε • emb (w - x)‖ + 1) - s0 / 2 ≤ t * (g (y - w) - k y)
    generalize ε • emb (w - x) = W at *
    --> W : Space;  h : 2 ≤ ‖W‖;  Vd : ∀ (z : Z3), ε * nr (z - w) = ‖ε • emb (z - x) - W‖
    --> ⊢ ∃ k, (∀ n ∈ S, Lp k n = 0) ∧ (∀ (n : Z3), 0 ≤ k n) ∧ … ∧ 1 / (r + ‖W‖) - 1 / (r * ‖W‖ + 1) - s0 / 2 ≤ t * (g (y - w) - k y)
    have W0 : 0 < ‖W‖ := by linarith
    have Kn : ‖(1 / ‖W‖ ^ 2) • W‖ ≤ 1 / 2 := by rw [norm_smul_of_nonneg (by positivity)]; field_simp; /-> ⊢ 2 ≤ ‖W‖ -/ exact h
    obtain ⟨q, q1, q2⟩ := hg.pole x (Kn.trans (by linarith))
    --> q : Z3;  q1 : ∀ (n : Z3), 1 - ε ≤ ε * nr (n - x) → Lp g (n - q) = 0
    --> q2 : ∀ (z : Z3) (w : Space), ‖ε • emb (z - x) - w‖ ≤ ε → |ε * nr (z - q) - ‖w - (1 / ‖W‖ ^ 2) • W‖| ≤ 3 * ε
    refine ⟨fun z => t ^ 2 / ‖W‖ * g (z - q), fun n hn => ?_, fun n => mul_nonneg (by positivity) (hg.nn _), fun z z1 z2 => ?_, ?_⟩
    --> n : Z3;  hn : n ∈ S  ⊢ Lp (fun z => t ^ 2 / ‖W‖ * g (z - q)) n = 0
    · rw [Lp_mul, Lp_shift g, q1 n (by linarith [hS n hn]), mul_zero]
    --> z : Z3;  z1 : 1 - ε ≤ ε * nr (z - x);  z2 : ε * nr (z - x) ≤ 1
    --> ⊢ g (z - w) ≤ (fun z => t ^ 2 / ‖W‖ * g (z - q)) z
    · obtain ⟨v, v1, v2⟩ := project (v := ε • emb (z - x)) (R := 1) (ε := ε)
        (by rw [norm_emb e0, abs_le]; constructor <;> linarith) (by linarith)
      --> v : Space;  v1 : ‖v‖ = 1;  v2 : ‖ε • emb (z - x) - v‖ ≤ ε
      have b := abs_le.1 (q2 z v v2)
      --> b : -(3 * ε) ≤ ε * nr (z - q) - ‖v - (1 / ‖W‖ ^ 2) • W‖ ∧ ε * nr (z - q) - ‖v - (1 / ‖W‖ ^ 2) • W‖ ≤ 3 * ε
      have d1 : 1 ≤ ‖v - W‖ := by linarith [norm_sub_norm_le W v, norm_sub_rev W v]
      have d2 := norm_sub_norm_le v ((1 / ‖W‖ ^ 2) • W)
      --> d2 : ‖v‖ - ‖(1 / ‖W‖ ^ 2) • W‖ ≤ ‖v - (1 / ‖W‖ ^ 2) • W‖
      rw [kelvin v1 W0] at b d2
      --> b : -(3 * ε) ≤ ε * nr (z - q) - ‖v - W‖ / ‖W‖ ∧ ε * nr (z - q) - ‖v - W‖ / ‖W‖ ≤ 3 * ε
      --> d2 : ‖v‖ - ‖(1 / ‖W‖ ^ 2) • W‖ ≤ ‖v - W‖ / ‖W‖
      beta_reduce
      --> ⊢ g (z - w) ≤ t ^ 2 / ‖W‖ * g (z - q)
      grw [← hg.lo (z - q) (‖v - W‖ / ‖W‖) (by linarith) (by linarith), hg.up (z - w) ‖v - W‖ (by linarith) (by
        --> ⊢ ‖v - W‖ ≤ ε * nr (z - w) + 4 * ε
        linarith [Vd z, norm_sub_le_norm_sub_add_norm_sub v (ε • emb (z - x)) W, norm_sub_rev v (ε • emb (z - x))])]
      --> ⊢ t / ‖v - W‖ ≤ t ^ 2 / ‖W‖ * (1 / (t * (‖v - W‖ / ‖W‖)))
      apply le_of_eq; /-> ⊢ t / ‖v - W‖ = t ^ 2 / ‖W‖ * (1 / (t * (‖v - W‖ / ‖W‖))) -/ field_simp
    --> ⊢ 1 / (r + ‖W‖) - 1 / (r * ‖W‖ + 1) - s0 / 2 ≤ t * (g (y - w) - (fun z => t ^ 2 / ‖W‖ * g (z - q)) y)
    · have b := abs_le.1 (q2 y (ε • emb (y - x)) (by simpa using e0.le))
      --> b : -(3 * ε) ≤ ε * nr (y - q) - ‖ε • emb (y - x) - (1 / ‖W‖ ^ 2) • W‖ ∧ ε * nr (y - q) - ‖ε • emb (y - x) - (1 / ‖W‖ ^ 2) • W‖ ≤ 3 * ε
      have d := Vd y
      --> d : ε * nr (y - w) = ‖ε • emb (y - x) - W‖
      generalize ε • emb (y - x) = Y at *
      --> Y : Space;  hr : r = ‖Y‖
      --> b : -(3 * ε) ≤ ε * nr (y - q) - ‖Y - (1 / ‖W‖ ^ 2) • W‖ ∧ ε * nr (y - q) - ‖Y - (1 / ‖W‖ ^ 2) • W‖ ≤ 3 * ε
      --> d : ε * nr (y - w) = ‖Y - W‖
      have d2 := norm_sub_norm_le Y ((1 / ‖W‖ ^ 2) • W)
      --> d2 : ‖Y‖ - ‖(1 / ‖W‖ ^ 2) • W‖ ≤ ‖Y - (1 / ‖W‖ ^ 2) • W‖
      have up := hg.up (y - q) ‖Y - (1 / ‖W‖ ^ 2) • W‖ (by linarith) (by linarith)
      --> up : g (y - q) ≤ t / ‖Y - (1 / ‖W‖ ^ 2) • W‖
      have b1 : 1 ≤ ‖W‖ * ‖Y - (1 / ‖W‖ ^ 2) • W‖ := by nlinarith
      have b2 : (‖W‖ * ‖Y - (1 / ‖W‖ ^ 2) • W‖) ^ 2 = ‖Y - W‖ ^ 2 + (r ^ 2 - 1) * (‖W‖ ^ 2 - 1) := by
        rw [mul_pow, norm_sub_sq_real, norm_sub_sq_real, real_inner_smul_right, norm_smul_of_nonneg (by positivity), hr]
        --> ⊢ ‖W‖ ^ 2 * (‖Y‖ ^ 2 - 2 * (1 / ‖W‖ ^ 2 * inner ℝ Y W) + (1 / ‖W‖ ^ 2 * ‖W‖) ^ 2) = ‖Y‖ ^ 2 - 2 * inner ℝ Y W + ‖W‖ ^ 2 + (‖Y‖ ^ 2 - 1) * (‖W‖ ^ 2 - 1)
        field_simp; /-> ⊢ ‖W‖ ^ 2 * ‖Y‖ ^ 2 - 2 * inner ℝ Y W + 1 = ‖Y‖ ^ 2 - 2 * inner ℝ Y W + ‖W‖ ^ 2 + (‖Y‖ ^ 2 - 1) * (‖W‖ ^ 2 - 1) -/ ring
      have b3 : t * (t ^ 2 / ‖W‖ * g (y - q)) ≤ t ^ 4 / (‖W‖ * ‖Y - (1 / ‖W‖ ^ 2) • W‖) := by
        grw [up]; apply le_of_eq; /-> ⊢ t * (t ^ 2 / ‖W‖ * (t / ‖Y - (1 / ‖W‖ ^ 2) • W‖)) = t ^ 4 / (‖W‖ * ‖Y - (1 / ‖W‖ ^ 2) • W‖) -/ ring
      generalize ‖W‖ * ‖Y - (1 / ‖W‖ ^ 2) • W‖ = c at *
      --> c : ℝ;  b1 : 1 ≤ c;  b2 : c ^ 2 = ‖Y - W‖ ^ 2 + (r ^ 2 - 1) * (‖W‖ ^ 2 - 1)
      --> b3 : t * (t ^ 2 / ‖W‖ * g (y - q)) ≤ t ^ 4 / c
      have c0 : 0 < c := by linarith
      have c1 := (div_le_one c0).2 b1
      --> c1 : 1 / c ≤ 1
      have b4 : 1 / (r + ‖W‖) - 1 / (r * ‖W‖ + 1) ≤ t * g (y - w) - 1 / c := by
        have lo s (h1 : 1 / 2 ≤ s) (h2 : ‖Y - W‖ ≤ s) : 1 / s ≤ t * g (y - w) := by
          grw [← hg.lo (y - w) s (by linarith) (by linarith)]; apply le_of_eq; /-> ⊢ 1 / s = t * (1 / (t * s)) -/ field_simp
        rcases le_total ‖Y - W‖ (1 / 2) with a | a
        --> a : ‖Y - W‖ ≤ 1 / 2
        · have : 0 ≤ 1 / (r * ‖W‖ + 1) := by positivity
          have : 1 / (r + ‖W‖) ≤ 1 := (div_le_one (by positivity)).2 (by linarith)
          linarith [lo _ le_rfl a]
        --> a : 1 / 2 ≤ ‖Y - W‖
        · linarith [lo _ a le_rfl, shield_le r1.le (by linarith) (by linarith) c0 (hr ▸ norm_sub_le Y W) b2]
      linear_combination b3 + b4 + 1 / c * ts + s0 / 2 * c1
  choose! k k1 k2 k3 k4 using img
  --> k : Z3 → Z3 → ℝ;  k1 : ∀ w ∉ E, ∀ n ∈ S, Lp (k w) n = 0;  k2 : ∀ w ∉ E, ∀ (n : Z3), 0 ≤ k w n
  --> k3 : ∀ w ∉ E, ∀ (z : Z3), 1 - ε ≤ ε * nr (z - x) → ε * nr (z - x) ≤ 1 → g (z - w) ≤ k w z
  --> k4 : ∀ w ∉ E, shield r (ε * nr (w - x)) - s0 / 2 ≤ t * (g (y - w) - k w y)
  obtain ⟨B, ν, hB, hν⟩ := exists_nu E hx
  --> B : Finset Z3;  ν : Z3 → ℝ;  hB : ∀ w ∈ B, w ∉ E ∧ 0 ≤ ν w
  --> hν : ∀ (v : Z3 → ℝ), (∀ n ∈ E, Lp v n = 0) → v x = ∑ w ∈ B, ν w * v w
  have mono {a b : Z3 → ℝ} (h : ∀ w ∉ E, a w ≤ b w) : ∑ w ∈ B, ν w * a w ≤ ∑ w ∈ B, ν w * b w :=
    sum_le_sum fun w hw => mul_le_mul_of_nonneg_left (h w (hB w hw).1) (hB w hw).2
  refine (mp S _ (fun z => ∑ w ∈ B, ν w * (t * (g (z - x) - g (z - w) + k w z))) (fun n hn => ?_)
    (fun n hn z hz adj => ?_) y hy).trans ?_
  --> n : Z3;  hn : n ∈ S
  --> ⊢ Lp (Hx S fun z => if z ∈ E then 1 else 0) n ≤ Lp (fun z => ∑ w ∈ B, ν w * (t * (g (z - x) - g (z - w) + k w z))) n
  · have : Lp g (n - x) = 0 := hg.harm (by rintro rfl; have := hS n hn; simp at this; /-> hx : n ∈ E;  hr : r = ε * nr (y - n);  hS : ∀ z ∈ S, 1 < ε * nr (z - n);  hE : ∀ z ∉ S, z ∈ E → ε * nr (z - n) ≤ 1;  gy : t * g (y - n) ≤ 1 / r + s0 / 2;  k3 : ∀ w ∉ E, ∀ (z : Z3), 1 - ε ≤ ε * nr (z - n) → ε * nr (z - n) ≤ 1 → g (z - w) ≤ k w z;  k4 : ∀ w ∉ E, shield r (ε * nr (w - n)) - s0 / 2 ≤ t * (g (y - w) - k w y);  hν : ∀ (v : Z3 → ℝ), (∀ n ∈ E, Lp v n = 0) → v n = ∑ w ∈ B, ν w * v w;  this : 1 < 0  ⊢ False -/ linarith)
    simp only [Lp_Hx hn, Lp_sum, Lp_mul, Lp_add, Lp_sub, Lp_shift g, this]
    --> ⊢ 0 ≤ ∑ x ∈ B, ν x * (t * (0 - Lp g (n - x) + Lp (k x) n))
    refine (sum_eq_zero fun w hw => ?_).ge
    --> w : Z3;  hw : w ∈ B  ⊢ ν w * (t * (0 - Lp g (n - w) + Lp (k w) n)) = 0
    simp [k1 w (hB w hw).1 n hn, hg.harm (show n ≠ w from fun e => (hB w hw).1 (e ▸ SE hn))]
  --> n : Z3;  hn : n ∈ S;  z : Z3;  hz : z ∉ S;  adj : Adj n z
  --> ⊢ Hx S (fun z => if z ∈ E then 1 else 0) z ≤ ∑ w ∈ B, ν w * (t * (g (z - x) - g (z - w) + k w z))
  · rw [Hx_out hz]; split_ifs with h
    --> h : z ∈ E  ⊢ 1 ≤ ∑ w ∈ B, ν w * (t * (g (z - x) - g (z - w) + k w z))
    · refine (hν (fun _ => 1) fun n _ => Lp_const _ _).le.trans (mono fun w hw => ?_)
      --> w : Z3;  hw : w ∉ E  ⊢ 1 ≤ t * (g (z - x) - g (z - w) + k w z)
      linear_combination hg.inside (hE z hz h) + t * k3 w hw z (by linear_combination hS n hn + ε * adj.ge x) (hE z hz h)
    --> h : z ∉ E  ⊢ 0 ≤ ∑ w ∈ B, ν w * (t * (g (z - x) - g (z - w) + k w z))
    · refine le_trans (by simp) ((hν (fun w => t * (g (z - x) - g (z - w))) fun n hn => ?_).le.trans (mono fun w hw => ?_))
      --> hn✝ : n✝ ∈ S;  adj : Adj n✝ z;  hn : n ∈ E  ⊢ Lp (fun w => t * (g (z - x) - g (z - w))) n = 0
      · simp [Lp_mul, Lp_sub, Lp_const, Lp_refl g, hg.harm (show z ≠ n from fun e => h (e ▸ hn))]
      --> w : Z3;  hw : w ∉ E  ⊢ t * (g (z - x) - g (z - w)) ≤ t * (g (z - x) - g (z - w) + k w z)
      · linear_combination t * k2 w hw z
  --> ⊢ ∑ w ∈ B, ν w * (t * (g (y - x) - g (y - w) + k w y)) ≤ …
  · rw [hν (Hx E _) fun n => Lp_Hx]
    --> ⊢ … ≤ ∑ w ∈ B, ν w * Hx E … w
    exact mono fun w hw => by rw [Hx_out hw]; /-> w : Z3;  hw : w ∉ E  ⊢ t * (g (y - x) - g (y - w) + k w y) ≤ 1 / r + s0 - shield r (ε * nr (w - x)) -/ linarith [k4 w hw]

/-- Picone's weight for an edge. It imitates `(b / a) ^ (1 - 2 e)`. -/
def wt (e a b : ℝ) : ℝ := if a + b = 0 then 1 else (e * a + (1 - e) * b) / ((1 - e) * a + e * b)
def locE (e : ℝ) (φ : Z3 → ℝ) (x : Z3) : ℝ := ∑ k, (2 - wt e (φ x) (φ (x + ee k)) - wt e (φ x) (φ (x - ee k)))

lemma locE_ge {e : ℝ} (e0 : 0 < e) (e1 : e < 1 / 2) {φ : Z3 → ℝ} {x} (h0 : ∀ n, 0 ≤ φ n) (hx : 0 < φ x)
    (hL : 0 ≤ Lp φ x) (l : ℝ) :
    ((1 - 2 * e) * Lp φ x + l * ‖grad φ x‖) / φ x - l ^ 2 * ((1 + 2 * e) / (8 * e * (1 - 2 * e))) ≤ locE e φ x := by
  have θ0 : 0 < 1 - 2 * e := by linarith
  have key (a b c : ℝ) (ha : 0 < a) (hb : 0 ≤ b) (hc : 0 ≤ c) (h : b + c ≤ 6 * a) :
      (1 - 2 * e) * (2 * a - b - c) / a + 2 * e * (1 - 2 * e) / (1 + 2 * e) * ((b - c) / 2) ^ 2 / a ^ 2 ≤
      2 - wt e a b - wt e a c := by
    have one (b v : ℝ) (hb : 0 ≤ b) : (1 - 2 * e) * (1 - b / a + e * (2 * v * (b / a - 1) - v ^ 2 * (1 + e * (b / a - 1)))) ≤
        1 - wt e a b := by
      have e2 : 0 < 1 - e := by linarith
      have d : 0 < (1 - e) * a + e * b := by positivity
      have : 0 ≤ (1 - 2 * e) * e * (b - a - v * ((1 - e) * a + e * b)) ^ 2 / (a * ((1 - e) * a + e * b)) := by positivity
      rw [wt, if_neg (by positivity), ← sub_nonneg]
      --> ⊢ 0 ≤ 1 - (e * a + (1 - e) * b) / ((1 - e) * a + e * b) - …
      refine this.trans (le_of_eq ?_)
      --> ⊢ (1 - 2 * e) * e * (b - a - v * ((1 - e) * a + e * b)) ^ 2 / (a * ((1 - e) * a + e * b)) = …
      generalize hD : (1 - e) * a + e * b = D at d
      --> D : ℝ;  hD : (1 - e) * a + e * b = D;  d : 0 < D
      --> ⊢ (1 - 2 * e) * e * (b - a - v * D) ^ 2 / (a * D) = 1 - (e * a + (1 - e) * b) / D - …
      field_simp; subst hD; /-> d : 0 < (1 - e) * a + e * b  ⊢ e * (1 - 2 * e) * (b - a - v * ((1 - e) * a + e * b)) ^ 2 = a * ((1 - e) * a + e * b - (e * a + b * (1 - e))) - (1 - 2 * e) * ((1 - e) * a + e * b) * (a - b + e * v * (2 * (b - a) - v * (a + e * (b - a)))) -/ ring
    obtain ⟨v, hv⟩ : ∃ v, b = c + v * a * (2 + 4 * e) := ⟨(b - c) / (a * (2 + 4 * e)), by field_simp; /-> ⊢ b = c + (b - c) -/ ring⟩
    have h1 := add_le_add (one b v hb) (one c (-v) hc)
    --> h1 : (1 - 2 * e) * (1 - b / a + e * (2 * v * (b / a - 1) - v ^ 2 * (1 + e * (b / a - 1)))) + (1 - 2 * e) * (1 - c / a + e * (2 * -v * (c / a - 1) - (-v) ^ 2 * (1 + e * (c / a - 1)))) ≤ 1 - wt e a b + (1 - wt e a c)
    have h2 : 0 ≤ (1 - 2 * e) * e ^ 2 * v ^ 2 * (6 * a - b - c) / a := by
      have : 0 ≤ 6 * a - b - c := by linarith
      positivity
    refine le_trans (le_add_of_nonneg_right h2) (le_trans (le_of_eq ?_) (h1.trans (by linarith)))
    --> ⊢ … + (1 - 2 * e) * e ^ 2 * v ^ 2 * (6 * a - b - c) / a = (1 - 2 * e) * (1 - b / a + e * (2 * v * (b / a - 1) - v ^ 2 * (1 + e * (b / a - 1)))) + (1 - 2 * e) * (1 - c / a + e * (2 * -v * (c / a - 1) - (-v) ^ 2 * (1 + e * (c / a - 1))))
    rw [hv]; field_simp; /-> ⊢ 2 * a * (2 * a - (c + a * v * (2 + e * 4)) - c) * (1 + 2 * e) + e * (c + a * v * (2 + e * 4) - c) ^ 2 + 2 * e ^ 2 * a * v ^ 2 * (1 + 2 * e) * (a * 6 - (c + a * v * (2 + e * 4)) - c) = 2 * a * (1 + 2 * e) * (a - (c + a * v * (2 + e * 4)) + e * v * (2 * (c + a * v * (2 + e * 4) - a) - v * (a + e * (c + a * v * (2 + e * 4) - a))) + (a - c + e * v * (-(2 * (c - a)) - v * (a + e * (c - a))))) -/ ring
  have hL' := hL
  --> hL' : 0 ≤ Lp φ x
  simp only [Lp, Fin.sum_univ_three] at hL'
  --> hL' : 0 ≤ 2 * φ x - φ (x + ee 0) - φ (x - ee 0) + (2 * φ x - φ (x + ee 1) - φ (x - ee 1)) + (2 * φ x - φ (x + ee 2) - φ (x - ee 2))
  have p k := add_nonneg (h0 (x + ee k)) (h0 (x - ee k))
  --> p : ∀ (k : Fin 3), 0 ≤ φ (x + ee k) + φ (x - ee k)
  have q k := key (φ x) _ _ hx (h0 (x + ee k)) (h0 (x - ee k))
  --> q : ∀ (k : Fin 3), φ (x + ee k) + φ (x - ee k) ≤ 6 * φ x → (1 - 2 * e) * (2 * φ x - φ (x + ee k) - φ (x - ee k)) / φ x + 2 * e * (1 - 2 * e) / (1 + 2 * e) * ((φ (x + ee k) - φ (x - ee k)) / 2) ^ 2 / φ x ^ 2 ≤ 2 - wt e (φ x) (φ (x + ee k)) - wt e (φ x) (φ (x - ee k))
  have q0 := q 0 (by linarith [p 1, p 2]); have q1 := q 1 (by linarith [p 0, p 2]); have q2 := q 2 (by linarith [p 1, p 0])
  --> q0 : (1 - 2 * e) * (2 * φ x - φ (x + ee 0) - φ (x - ee 0)) / φ x + 2 * e * (1 - 2 * e) / (1 + 2 * e) * ((φ (x + ee 0) - φ (x - ee 0)) / 2) ^ 2 / φ x ^ 2 ≤ 2 - wt e (φ x) (φ (x + ee 0)) - wt e (φ x) (φ (x - ee 0))
  --> q1 : (1 - 2 * e) * (2 * φ x - φ (x + ee 1) - φ (x - ee 1)) / φ x + 2 * e * (1 - 2 * e) / (1 + 2 * e) * ((φ (x + ee 1) - φ (x - ee 1)) / 2) ^ 2 / φ x ^ 2 ≤ 2 - wt e (φ x) (φ (x + ee 1)) - wt e (φ x) (φ (x - ee 1))
  --> q2 : (1 - 2 * e) * (2 * φ x - φ (x + ee 2) - φ (x - ee 2)) / φ x + 2 * e * (1 - 2 * e) / (1 + 2 * e) * ((φ (x + ee 2) - φ (x - ee 2)) / 2) ^ 2 / φ x ^ 2 ≤ 2 - wt e (φ x) (φ (x + ee 2)) - wt e (φ x) (φ (x - ee 2))
  have h1 : (1 - 2 * e) * Lp φ x / φ x + 2 * e * (1 - 2 * e) / (1 + 2 * e) * ‖grad φ x‖ ^ 2 / φ x ^ 2 ≤ locE e φ x := by
    simp only [locE, Lp, Fin.sum_univ_three, norm_sq3, grad_apply]
    linear_combination q0 + q1 + q2
  refine le_trans ?_ h1
  --> ⊢ … ≤ (1 - 2 * e) * Lp φ x / φ x + 2 * e * (1 - 2 * e) / (1 + 2 * e) * ‖grad φ x‖ ^ 2 / φ x ^ 2
  have h2 : 0 < 1 + 2 * e := by positivity
  generalize 1 - 2 * e = θ at *; generalize 1 + 2 * e = σ at *
  --> θ : ℝ;  θ0 : 0 < θ;  σ : ℝ;  h2 : 0 < σ
  --> key : ∀ (a b c : ℝ), 0 < a → 0 ≤ b → 0 ≤ c → b + c ≤ 6 * a → θ * (2 * a - b - c) / a + 2 * e * θ / σ * ((b - c) / 2) ^ 2 / a ^ 2 ≤ 2 - wt e a b - wt e a c
  --> q : ∀ (k : Fin 3), … → θ * … / φ x + 2 * e * θ / σ * … / φ x ^ 2 ≤ …
  --> q0 : θ * … / φ x + 2 * e * θ / σ * … / φ x ^ 2 ≤ …
  --> q1 : θ * … / φ x + 2 * e * θ / σ * … / φ x ^ 2 ≤ …
  --> q2 : θ * … / φ x + 2 * e * θ / σ * … / φ x ^ 2 ≤ …
  --> h1 : θ * Lp φ x / φ x + 2 * e * θ / σ * ‖grad φ x‖ ^ 2 / φ x ^ 2 ≤ locE e φ x
  --> ⊢ (θ * Lp φ x + l * ‖grad φ x‖) / φ x - l ^ 2 * (σ / (8 * e * θ)) ≤ θ * Lp φ x / φ x + 2 * e * θ / σ * ‖grad φ x‖ ^ 2 / φ x ^ 2
  have : 0 ≤ σ / (8 * e * θ) * (l - 4 * e * θ / σ * ‖grad φ x‖ / φ x) ^ 2 := by positivity
  rw [← sub_nonneg]; refine this.trans (le_of_eq ?_); field_simp; /-> ⊢ (σ * l * φ x - e * θ * 4 * ‖grad φ x‖) ^ 2 = 8 * e * θ ^ 2 * (σ * φ x * Lp φ x + e * ‖grad φ x‖ ^ 2 * 2) - σ * φ x * (8 * e * θ * (θ * Lp φ x + l * ‖grad φ x‖) - σ * l ^ 2 * φ x) -/ ring

/-! ## The certificate, and Kac's sum over the spheres -/

structure Par where
  (k2 μ Λ t s0 e Tm Km ℓ : ℝ)
  (D A W Pen ρc K1 : ℝ → ℝ)
  δ1 : ℝ → ℝ → ℝ

def Par.m (C : Par) (K l : ℝ) : ℝ := C.μ + K + l ^ 2 * (C.k2 * ((1 + 2 * C.e) / (8 * C.e * (1 - 2 * C.e))))

def Ineq (C : Par) (hm σ m l u d q w k Z ρ κ : ℝ) : Prop := ∀ Q T, 0 ≤ Q → 0 ≤ T → T ≤ C.Tm →
  (m - Q - T) * (hm / 6 + Q * (C.t - ρ / C.t)) + u * Q * (ρ / C.t) - l * ((d - C.t + 1) * Q - 1.2 * hm) - κ * Q +
    Q * (σ * (T * (C.t - q / C.t) + (C.t - 1) - w) + C.t * k) + C.Km * (hm / 6) ≤ Z

/-- The inequalities for a particle that is at least `L` from every excluded ball. -/
def OneC (C : Par) (hm L K P : ℝ) : Prop := ∀ d, 0 ≤ d → d ≤ 1 → ∃ l u c σ, 0 ≤ σ ∧ 0 ≤ l ∧ 0 ≤ c ∧
  (l = 0 ∧ u = 0 ∨ 0.6 ≤ L ∧ u = l * (3.05 / L) ∧ (c * C.t ^ 2) ^ 2 * (1 + 1 / L ^ 2 + 2 * d / L) ≤ 1) ∧
  ∀ s, 0 ≤ s → L ≤ s → ∃ ρ ρ', 0 ≤ ρ ∧ ρ ^ 2 * (s ^ 2 + 1 + 2 * s * d) ≤ 1 ∧ 0 ≤ ρ' ∧ ρ' ≤ ρ + 2 * s * d * ρ ^ 3 ∧
    (∀ V, 0 < V → V ≤ u → V * (hm / 6 + (C.m K l + C.Km - V) * (C.t - ρ / C.t)) ≤ (1 - 2 * C.e) * (C.Λ - C.D s + P)) ∧
    Ineq C hm σ (C.m K l) l u d (C.ρc s) (C.W s) (C.K1 s) ((1 - 2 * C.e) * (C.Λ - C.D s + P)) ρ
      (c * (u / (C.t * s) + l * (2 - C.t) / s ^ 2)) ∧
    Ineq C hm σ (C.m K l) l u d (C.ρc s) (C.W s) (C.K1 s) ((1 - 2 * C.e) * (C.Λ - C.D s + P)) ρ'
      (c * (u / (C.t * s) - l * C.t / s ^ 2))

/-- A barrier shows that the hits on one ball, of total chance `p`, are worth at least `α p + v`. -/
def Line (C : Par) (L r α v : ℝ) : Prop := ∃ (β : ℝ) (T : Finset ℕ) (a c : ℕ → ℝ), 0 ≤ β ∧ (∀ k ∈ T, |a k| ≤ 0.9) ∧
  v ≤ β * (∑ k ∈ T, c k * (1 / (r - a k)) - 20 * (C.t - 1) * ∑ k ∈ T, |c k|) ∧
  ∀ X, -1 ≤ X → X ≤ 1 → ∑ k ∈ T, c k * axial (max L 1) (a k) X ≤ 0 ∧
    ∀ s, 0 ≤ s → s ≤ √(r ^ 2 + 1 - 2 * r * X) + C.s0 → α + β * ∑ k ∈ T, c k * axial 1 (a k) X ≤ C.D s

/-- The inequalities for the harmonic measure of one such particle's ball. -/
def BallC (C : Par) (L : ℝ) (δ : ℝ → ℝ) : Prop := ∀ r, C.Pen r ≤ δ r ∧ (C.A r ≤ C.Pen r ∨
  1 < r ∧ ∃ η p0, 0 ≤ η ∧ (∀ s, η * (1 / r + C.s0 - shield r s - p0) ≤ C.δ1 s r) ∧
    ∀ p, 0 ≤ p → p ≤ C.t ^ 2 / r → ∃ α v, Line C L r α v ∧
      C.A r * p - δ r - max 0 (η * (p - p0)) ≤ (1 - p) * (α * p + v - C.Pen r))

def Classes (C : Par) (ε : ℝ) : Prop :=
  (∀ s, ∀ S : Finset Z3, ∑ n ∈ S, ε ^ 3 * (C.k2 * C.δ1 s (ε * nr n)) ≤ 4 * Real.pi * C.K1 s) ∧
  ∀ r, 1 < r → ∃ L K P Pm δ, L + 1 ≤ r ∧ L ≤ C.ℓ ∧ (∀ s, L ≤ s → C.Pen s ≤ Pm) ∧ P ≤ C.Pen r ∧
  OneC C (C.k2 * (C.Λ + Pm)) L K P ∧ BallC C L δ ∧ ∀ S : Finset Z3, ∑ n ∈ S, ε ^ 3 * (C.k2 * δ (ε * nr n)) ≤ 4 * Real.pi * K

structure Valid (C : Par) : Prop where
  k0 : 0 < C.k2
  t1 : 1 < C.t
  s0 : 0 < C.s0
  s1 : C.s0 ≤ 1 / 2
  s2 : C.s0 ≤ 0.001
  t2 : C.t ≤ 1.00001
  ts : C.t ^ 4 ≤ 1 + C.s0 / 2
  e0 : 0 < C.e
  e1 : C.e < 1 / 2
  T0 : 0 ≤ C.Tm
  l0 : 0 < C.ℓ
  D0 : ∀ s, 0 ≤ C.D s
  D1 : ∃ M < C.Λ, ∀ s, C.D s ≤ M
  A0 : ∀ s, 0 ≤ C.A s
  A1 : ∀ s < 1, C.A s ≤ 0
  Pen0 : ∀ s, 0 ≤ C.Pen s
  δ0 : ∀ s r, 0 ≤ C.δ1 s r
  K1 : ∀ s, 0 ≤ C.K1 s ∧ C.K1 s ≤ C.Km
  ρc : ∀ s, 0 ≤ s → 0 ≤ C.ρc s ∧ C.ρc s * (s + 1) ≤ 1 ∧ C.W s ≤ C.Tm * (C.t - C.ρc s / C.t)
  sup : ∃ W, Sup W (fun r => C.k2 * C.A r) ∧ ∀ s, C.W s ≤ W s
  cls : ∀ᶠ ε in 𝓝[>] 0, Classes C ε

/-- Dynkin's formula for the radial source `A`, in domains of radius `R`. -/
def Dyn (C : Par) (R ε : ℝ) : Prop := ∀ (S : Finset Z3), ∀ x ∈ S, (∀ z ∈ S, ε * nr (z - x) ≤ R) →
  Hx S (fun z => C.W (ε * nr (z - x))) x ≤ Gr S (fun n => ε ^ 2 * (C.k2 * C.A (ε * nr (n - x)))) x + (C.t - 1)

lemma dyn {C} (hC : Valid C) (R) : ∀ᶠ ε in 𝓝[>] 0, Dyn C R ε := by
  obtain ⟨W, ⟨W0, hW⟩, le⟩ := hC.sup
  --> W : ℝ → ℝ;  le : ∀ (s : ℝ), C.W s ≤ W s;  W0 : W 0 = 0
  --> hW : ∀ (R η : ℝ), η > 0 → ∀ᶠ (ε : ℝ) in 𝓝[>] 0, ∀ (n : Z3), ε * nr n ≤ R → -Lp (fun n => W (ε * nr n)) n ≤ ε ^ 2 * ((fun r => C.k2 * C.A r) (ε * nr n) + η)
  obtain ⟨a, a0, a1⟩ := exists_pos_mul_lt (sub_pos.2 hC.t1) ((R + 1) ^ 2)
  --> a : ℝ;  a0 : 0 < a;  a1 : (R + 1) ^ 2 * a < C.t - 1
  filter_upwards [ev_pos, ev_small 1 one_pos, hW R (6 * a) (by positivity)] with ε e0 e1 h S x hx hS
  --> ε : ℝ;  e0 : 0 < ε;  e1 : ε * 1 < 1
  --> h : ∀ (n : Z3), ε * nr n ≤ R → -Lp (fun n => W (ε * nr n)) n ≤ ε ^ 2 * (C.k2 * C.A (ε * nr n) + 6 * a)
  --> S : Finset Z3;  x : Z3;  hx : x ∈ S;  hS : ∀ z ∈ S, ε * nr (z - x) ≤ R
  --> ⊢ Hx S (fun z => C.W (ε * nr (z - x))) x ≤ Gr S (fun n => ε ^ 2 * (C.k2 * C.A (ε * nr (n - x)))) x + (C.t - 1)
  have := mp S (Hx S fun z => C.W (ε * nr (z - x))) (fun z =>
    Gr S (fun n => ε ^ 2 * (C.k2 * C.A (ε * nr (n - x)))) z + W (ε * nr (z - x)) + (C.t - 1) - a * ε ^ 2 * nr (z - x) ^ 2)
    (fun n hn => ?_) (fun n hn m hm adj => ?_) x hx
  --> this : Hx S (fun z => C.W (ε * nr (z - x))) x ≤ Gr S (fun n => ε ^ 2 * (C.k2 * C.A (ε * nr (n - x)))) x + W (ε * nr (x - x)) + (C.t - 1) - a * ε ^ 2 * nr (x - x) ^ 2
  · simpa [W0] using this
  --> n : Z3;  hn : n ∈ S
  --> ⊢ Lp (Hx S fun z => C.W (ε * nr (z - x))) n ≤ Lp (fun z => Gr S … z + W (ε * nr (z - x)) + (C.t - 1) - a * ε ^ 2 * nr (z - x) ^ 2) n
  · simp only [Lp_sub, Lp_add, Lp_mul, Lp_const, Lp_sq', Lp_Gr hn, Lp_Hx hn, Lp_shift fun n => W (ε * nr n)]
    --> ⊢ 0 ≤ ε ^ 2 * (C.k2 * C.A (ε * nr (n - x))) + Lp (fun n => W (ε * nr n)) (n - x) + (0 - 0) - a * ε ^ 2 * -6
    linarith [h _ (hS n hn)]
  --> n : Z3;  hn : n ∈ S;  m : Z3;  hm : m ∉ S;  adj : Adj n m
  --> ⊢ Hx S (fun z => C.W (ε * nr (z - x))) m ≤ Gr S … m + W (ε * nr (m - x)) + (C.t - 1) - a * ε ^ 2 * nr (m - x) ^ 2
  · have : (ε * nr (m - x)) ^ 2 ≤ (R + 1) ^ 2 :=
      pow_le_pow_left₀ (mul_nonneg e0.le (nr_nonneg _)) (by nlinarith [adj.le x, hS n hn]) 2
    simp only [Hx_out hm, Gr_out hm]
    --> ⊢ C.W (ε * nr (m - x)) ≤ 0 + W (ε * nr (m - x)) + (C.t - 1) - a * ε ^ 2 * nr (m - x) ^ 2
    linear_combination le (ε * nr (m - x)) + a * this + a1.le

/-- The generalised Dyson lemma, for one particle at `x` among obstacles that fill the complement of `S`. -/
lemma one_centre {C ε g R hm L K P} (hC : Valid C) (hg : Good C.t C.s0 ε g) (hd : Dyn C R ε) (h1 : OneC C hm L K P)
    (S : Finset Z3) (x) (hx : x ∈ S) (hR : ∀ z ∈ S, ε * nr (z - x) ≤ R) (hL : ∀ z ∉ S, L ≤ ε * nr (z - x))
    (f p : Z3 → ℝ) (f0 : ∀ n, 0 < f n) (f1 : ∀ n, ε * nr (n - x) < 1 → C.k2 * f n ≤ hm)
    (f2 : C.Λ - Hx S (fun z => C.D (ε * nr (z - x))) x + P ≤ f x)
    (p0 : ∀ n ∉ S, p n = 0) (p1 : ∀ n ∈ S, 0 ≤ Lp p n) (p2 : ∀ n ∈ S, ε * nr (n - x) ≤ 1 → p n = 1) :
    ε ^ 2 * C.k2 * (C.μ + (K + Hx S (fun z => C.K1 (ε * nr (z - x))) x) - ε ^ 3 / (4 * Real.pi) * C.k2 * ∑ n ∈ S, p n * (f n + C.A (ε * nr (n - x)))) ≤
      locE C.e (Gr S fun n => ε ^ 2 * (C.k2 * f n)) x := by
  have e0 := hg.e0; have t1 := hg.t1; have k0 := hC.k0
  --> e0 : 0 < ε;  t1 : 1 < C.t;  k0 : 0 < C.k2
  have θ0 : 0 < 1 - 2 * C.e := by linarith [hC.e1]
  have s0 z : 0 ≤ ε * nr (z - x) := mul_nonneg e0.le (nr_nonneg _)
  obtain ⟨Q, d, dir, ϱ, n1, Q0, d0, d1, Qle, Lϱ, ϱ0, φle, ϱge, dip⟩ := sweep hg S x hx (fun n => C.k2 * f n) p hm
    (fun n => (mul_pos k0 (f0 n)).le) f1 p0 p1 p2
  --> Q d : ℝ;  dir : Space;  ϱ : Z3 → ℝ;  n1 : ‖dir‖ ≤ 1;  Q0 : 0 ≤ Q;  d0 : 0 ≤ d;  d1 : d ≤ 1
  --> Qle : Q ≤ ε ^ 3 / (4 * Real.pi) * ∑ n ∈ S, p n * (C.k2 * f n);  Lϱ : ∀ n ∈ S, Lp ϱ n = 0
  --> ϱ0 : 0 ≤ ϱ x;  φle : Gr S (fun n => ε ^ 2 * (C.k2 * f n)) x ≤ hm / 6 + C.t * Q - ϱ x
  --> ϱge : ∀ z ∉ S, ∀ (ρ : ℝ), 0 ≤ ρ → ρ ^ 2 * ((ε * nr (z - x)) ^ 2 + 1 + 2 * (ε * nr (z - x)) * d) ≤ 1 → Q * ((ρ + ρ ^ 3 * d * (ε * nr (z - x) + inner ℝ dir (ε • emb (z - x)))) / C.t) ≤ ϱ z
  --> dip : ∀ (L : ℝ), 0.6 ≤ L → (∀ z ∉ S, L ≤ ε * nr (z - x)) → d * Q ≤ ‖grad (Gr S fun n => ε ^ 2 * (C.k2 * f n)) x‖ / ε + 1.2 * hm + (C.t - 1) * Q + inner ℝ dir (grad ϱ x) / ε
  obtain ⟨QA, dA, dirA, ϱA, nA, QA0, dA0, dA1, QAle, LϱA, -, ale, ϱAge, -⟩ := sweep hg S x hx
    (fun n => C.k2 * C.A (ε * nr (n - x))) p 0 (fun n => mul_nonneg k0.le (hC.A0 _))
    (fun n hn => mul_nonpos_of_nonneg_of_nonpos k0.le (hC.A1 _ hn)) p0 p1 p2
  --> QA dA : ℝ;  dirA : Space;  ϱA : Z3 → ℝ;  nA : ‖dirA‖ ≤ 1;  QA0 : 0 ≤ QA;  dA0 : 0 ≤ dA;  dA1 : dA ≤ 1
  --> QAle : QA ≤ ε ^ 3 / (4 * Real.pi) * ∑ n ∈ S, p n * (C.k2 * C.A (ε * nr (n - x)))
  --> LϱA : ∀ n ∈ S, Lp ϱA n = 0
  --> ale : Gr S (fun n => ε ^ 2 * (C.k2 * C.A (ε * nr (n - x)))) x ≤ 0 / 6 + C.t * QA - ϱA x
  --> ϱAge : ∀ z ∉ S, ∀ (ρ : ℝ), 0 ≤ ρ → ρ ^ 2 * ((ε * nr (z - x)) ^ 2 + 1 + 2 * (ε * nr (z - x)) * dA) ≤ 1 → QA * ((ρ + ρ ^ 3 * dA * (ε * nr (z - x) + inner ℝ dirA (ε • emb (z - x)))) / C.t) ≤ ϱA z
  have hd := hd S x hx hR
  --> hd : Hx S (fun z => C.W (ε * nr (z - x))) x ≤ Gr S (fun n => ε ^ 2 * (C.k2 * C.A (ε * nr (n - x)))) x + (C.t - 1)
  have t0 : 0 < C.t := by linarith
  have drop {n : Space} {Q d ρ : ℝ} (h : ‖n‖ ≤ 1) (a : 0 ≤ Q) (b : 0 ≤ d) (c : 0 ≤ ρ) z :
      Q * (ρ / C.t) ≤ Q * ((ρ + ρ ^ 3 * d * (ε * nr (z - x) + inner ℝ n (ε • emb (z - x)))) / C.t) := by
    gcongr
    --> ⊢ ρ ≤ ρ + ρ ^ 3 * d * (ε * nr (z - x) + inner ℝ n (ε • emb (z - x)))
    exact le_add_of_nonneg_right (mul_nonneg (by positivity) (by linarith [(unit_inner h (ε • emb (z - x))).1, norm_emb e0 (z - x)]))
  set HW := Hx S fun z => C.W (ε * nr (z - x)) with hHW
  set HD := Hx S fun z => C.D (ε * nr (z - x)) with hHD
  set HK := Hx S fun z => C.K1 (ε * nr (z - x)) with hHK
  --> ⊢ ε ^ 2 * C.k2 * (C.μ + (K + HK x) - …) ≤ …
  have X0 : 0 ≤ HK x := le_Hx (fun _ _ => (hC.K1 _).1) x
  have X1 : HK x ≤ C.Km := Hx_le (fun _ _ => (hC.K1 _).2) x
  have hm0 : 0 ≤ hm := (mul_pos k0 (f0 x)).le.trans (f1 x (by simp))
  let HR := Hx S fun z => C.ρc (ε * nr (z - x)) / C.t
  obtain ⟨T, T0, T1, T2, hT⟩ : ∃ T, 0 ≤ T ∧ T ≤ C.Tm ∧ T ≤ QA ∧ HW x ≤ T * (C.t - HR x) + (C.t - 1) := by
    rcases le_total QA C.Tm with h | h
    --> h : QA ≤ C.Tm
    · refine ⟨QA, QA0, h, le_rfl, ?_⟩
      --> ⊢ HW x ≤ QA * (C.t - HR x) + (C.t - 1)
      have := mp' S (fun z => QA * HR z) ϱA (fun n hn => by simp [Lp_mul, HR, Lp_Hx hn, LϱA n hn]) (fun z hz => by
        --> z : Z3;  hz : z ∉ S  ⊢ QA * HR z ≤ ϱA z
        obtain ⟨a, b, -⟩ := hC.ρc _ (s0 z)
        --> a : 0 ≤ C.ρc (ε * nr (z - x));  b : C.ρc (ε * nr (z - x)) * (ε * nr (z - x) + 1) ≤ 1
        simp only [HR, Hx_out hz]
        --> ⊢ QA * (C.ρc (ε * nr (z - x)) / C.t) ≤ ϱA z
        refine (drop nA QA0 dA0 a z).trans (ϱAge z hz _ a (le_trans ?_ (pow_le_one₀ (n := 2) (by have := s0 z; positivity) b)))
        --> ⊢ C.ρc (ε * nr (z - x)) ^ 2 * ((ε * nr (z - x)) ^ 2 + 1 + 2 * (ε * nr (z - x)) * dA) ≤ (C.ρc (ε * nr (z - x)) * (ε * nr (z - x) + 1)) ^ 2
        have := s0 z
        --> this : 0 ≤ ε * nr (z - x)
        grw [dA1]; linarith) x
      --> this : QA * HR x ≤ ϱA x
      linarith
    --> h : C.Tm ≤ QA
    · refine ⟨C.Tm, hC.T0, le_rfl, h, ?_⟩
      --> ⊢ HW x ≤ C.Tm * (C.t - HR x) + (C.t - 1)
      have := mp' S HW (fun z => C.Tm * (C.t - HR z)) (fun n hn => by simp [Lp_mul, Lp_sub, Lp_const, HR, HW, Lp_Hx hn])
        (fun z hz => by simpa only [HR, HW, Hx_out hz] using (hC.ρc _ (s0 z)).2.2) x
      --> this : HW x ≤ C.Tm * (C.t - HR x)
      linarith
  obtain ⟨l, u, c, σ, σ0, l0, c0, hl, H⟩ := h1 d d0 d1
  --> l u c σ : ℝ;  σ0 : 0 ≤ σ;  l0 : 0 ≤ l;  c0 : 0 ≤ c
  --> hl : l = 0 ∧ u = 0 ∨ 0.6 ≤ L ∧ u = l * (3.05 / L) ∧ (c * C.t ^ 2) ^ 2 * (1 + 1 / L ^ 2 + 2 * d / L) ≤ 1
  set φ := Gr S fun n => ε ^ 2 * (C.k2 * f n) with hφ
  --> ⊢ … ≤ locE C.e φ x
  have Lφ : Lp φ x = ε ^ 2 * (C.k2 * f x) := Lp_Gr hx
  have fx := f0 x
  --> fx : 0 < f x
  have Lφ0 : 0 < Lp φ x := by rw [Lφ]; /-> ⊢ 0 < ε ^ 2 * (C.k2 * f x) -/ positivity
  have φ0 : ∀ n, 0 ≤ φ n := Gr_nonneg fun n _ => by have := f0 n; /-> n : Z3;  x✝ : n ∈ S;  this : 0 < f n  ⊢ 0 ≤ ε ^ 2 * (C.k2 * f n) -/ positivity
  have φx : 0 < φ x := not_le.1 fun h => (Lp_nonpos fun m => h.trans (φ0 m)).not_gt Lφ0
  obtain ⟨γ, γ0, hγ⟩ : ∃ γ, 0 ≤ γ ∧ ‖grad φ x‖ / ε = γ := ⟨_, by positivity, rfl⟩
  rw [hγ] at dip
  --> dip : ∀ (L : ℝ), 0.6 ≤ L → (∀ z ∉ S, L ≤ ε * nr (z - x)) → d * Q ≤ γ + 1.2 * hm + (C.t - 1) * Q + inner ℝ dir (grad ϱ x) / ε
  let HG := Hx S fun w => 3.05 / L * g (w - x) + inner ℝ dir (grad g (w - x)) / ε
  have dip' : l * ((d - C.t + 1) * Q - 1.2 * hm) ≤ l * γ + u * ϱ x - l * c * Q * HG x := by
    rcases hl with ⟨rfl, rfl⟩ | ⟨a, rfl, b⟩
    --> l0 : 0 ≤ 0  ⊢ 0 * ((d - C.t + 1) * Q - 1.2 * hm) ≤ 0 * γ + 0 * ϱ x - 0 * c * Q * HG x
    · simp
    --> a : 0.6 ≤ L;  b : (c * C.t ^ 2) ^ 2 * (1 + 1 / L ^ 2 + 2 * d / L) ≤ 1
    --> ⊢ l * ((d - C.t + 1) * Q - 1.2 * hm) ≤ l * γ + l * (3.05 / L) * ϱ x - l * c * Q * HG x
    have L0 : 0 < L := by linarith
    have r : _ ≤ _ - _ * HG x := reflected hg hC.s2 hC.t2 n1 S x hx a hL ϱ (mul_nonneg c0 Q0) (fun z hz => by
      --> z : Z3;  hz : z ∉ S  ⊢ c * Q * (C.t / (ε * nr (z - x))) ≤ ϱ z
      have h := (drop n1 Q0 d0 (div_nonneg (mul_nonneg c0 (sq_nonneg C.t)) (s0 z)) z).trans ∘
        ϱge z hz _ (div_nonneg (mul_nonneg c0 (sq_nonneg C.t)) (s0 z))
      --> h : (c * C.t ^ 2 / (ε * nr (z - x))) ^ 2 * ((ε * nr (z - x)) ^ 2 + 1 + 2 * (ε * nr (z - x)) * d) ≤ 1 → Q * (c * C.t ^ 2 / (ε * nr (z - x)) / C.t) ≤ ϱ z
      have sL := hL z hz
      --> sL : L ≤ ε * nr (z - x)
      generalize ε * nr (z - x) = s at h sL ⊢
      --> s : ℝ;  h : (c * C.t ^ 2 / s) ^ 2 * (s ^ 2 + 1 + 2 * s * d) ≤ 1 → Q * (c * C.t ^ 2 / s / C.t) ≤ ϱ z
      --> sL : L ≤ s  ⊢ c * Q * (C.t / s) ≤ ϱ z
      have sp : 0 < s := by linarith
      refine le_trans (le_of_eq (by field_simp)) (h (le_trans ?_ b))
      --> ⊢ (c * C.t ^ 2 / s) ^ 2 * (s ^ 2 + 1 + 2 * s * d) ≤ (c * C.t ^ 2) ^ 2 * (1 + 1 / L ^ 2 + 2 * d / L)
      calc _ = (c * C.t ^ 2) ^ 2 * (1 + 1 / s ^ 2 + 2 * d / s) := by field_simp
        _ ≤ _ := by gcongr) Lϱ
    --> r : inner ℝ dir (grad ϱ x) / ε ≤ 3.05 / L * ϱ x - c * Q * HG x
    linear_combination l * dip L a hL + l * r
  obtain ⟨V, hV⟩ : ∃ V, C.m K l + HK x - Q - T = V := ⟨_, rfl⟩
  have main : V * φ x ≤ (1 - 2 * C.e) * f x + l * γ := by
    rcases le_or_gt V 0 with V0 | V0
    --> V0 : V ≤ 0
    · exact (mul_nonpos_of_nonpos_of_nonneg V0 φx.le).trans (by positivity)
    --> V0 : 0 < V
    rcases le_total V u with Vu | Vu
    --> Vu : V ≤ u
    · have := mp' S (fun z => V * (hm / 6 + C.t * Q - ϱ z)) (fun z => (1 - 2 * C.e) * (C.Λ - HD z + P))
        (fun n hn => by simp [Lp_mul, Lp_sub, Lp_add, Lp_const, HD, Lp_Hx hn, Lϱ n hn])
        (fun z hz => by
          --> z : Z3;  hz : z ∉ S  ⊢ V * (hm / 6 + C.t * Q - ϱ z) ≤ (1 - 2 * C.e) * (C.Λ - HD z + P)
          obtain ⟨ρ, -, a, b, -, -, h, -⟩ := H _ (s0 z) (hL z hz)
          --> ρ : ℝ;  a : 0 ≤ ρ;  b : ρ ^ 2 * ((ε * nr (z - x)) ^ 2 + 1 + 2 * (ε * nr (z - x)) * d) ≤ 1
          --> h : ∀ (V : ℝ), 0 < V → V ≤ u → V * (hm / 6 + (C.m K l + C.Km - V) * (C.t - ρ / C.t)) ≤ (1 - 2 * C.e) * (C.Λ - C.D (ε * nr (z - x)) + P)
          have ρ1 : ρ ≤ 1 := (pow_le_one_iff_of_nonneg a two_ne_zero).1 (le_trans (le_mul_of_one_le_right (sq_nonneg _)
            (by linarith [sq_nonneg (ε * nr (z - x)), mul_nonneg (s0 z) d0])) b)
          have G0 : 0 ≤ C.t - ρ / C.t := by linarith [div_le_self a t1.le]
          simp only [HD, Hx_out hz]
          --> ⊢ V * (hm / 6 + C.t * Q - ϱ z) ≤ (1 - 2 * C.e) * (C.Λ - C.D (ε * nr (z - x)) + P)
          linear_combination h V V0 Vu + V * (drop n1 Q0 d0 a z).trans (ϱge z hz ρ a b) +
            V * mul_le_mul_of_nonneg_left (show Q ≤ C.m K l + C.Km - V by linarith) G0) x
      --> this : V * (hm / 6 + C.t * Q - ϱ x) ≤ (1 - 2 * C.e) * (C.Λ - HD x + P)
      linear_combination this + (1 - 2 * C.e) * f2 + V * φle + mul_nonneg l0 γ0
    --> Vu : u ≤ V
    · have Vu' := sub_nonneg.2 Vu
      --> Vu' : 0 ≤ V - u
      have := mp' S (fun z => V * (hm / 6 + Q * C.t) - (V - u) * ϱ z - l * ((d - C.t + 1) * Q - 1.2 * hm) - l * c * Q * HG z +
          Q * (σ * (T * (C.t - HR z) + (C.t - 1) - HW z) + C.t * (HK z - HK x))) (fun z => (1 - 2 * C.e) * (C.Λ - HD z + P))
        (fun n hn => by simp [Lp_mul, Lp_sub, Lp_add, Lp_const, HD, HR, HW, HK, HG, Lp_Hx hn, Lϱ n hn])
        (fun z hz => by
          --> z : Z3;  hz : z ∉ S
          --> ⊢ V * (hm / 6 + Q * C.t) - (V - u) * ϱ z - l * ((d - C.t + 1) * Q - 1.2 * hm) - l * c * Q * HG z + Q * (σ * (T * (C.t - HR z) + (C.t - 1) - HW z) + C.t * (HK z - HK x)) ≤ (1 - 2 * C.e) * (C.Λ - HD z + P)
          obtain ⟨ρ, ρ', a, b, a', b', -, h, h'⟩ := H _ (s0 z) (hL z hz)
          --> ρ ρ' : ℝ;  a : 0 ≤ ρ;  b : ρ ^ 2 * ((ε * nr (z - x)) ^ 2 + 1 + 2 * (ε * nr (z - x)) * d) ≤ 1
          --> a' : 0 ≤ ρ';  b' : ρ' ≤ ρ + 2 * (ε * nr (z - x)) * d * ρ ^ 3
          --> h : Ineq C hm σ (C.m K l) l u d (C.ρc (ε * nr (z - x))) (C.W (ε * nr (z - x))) (C.K1 (ε * nr (z - x))) ((1 - 2 * C.e) * (C.Λ - C.D (ε * nr (z - x)) + P)) ρ (c * (u / (C.t * (ε * nr (z - x))) + l * (2 - C.t) / (ε * nr (z - x)) ^ 2))
          --> h' : Ineq C hm σ (C.m K l) l u d (C.ρc (ε * nr (z - x))) (C.W (ε * nr (z - x))) (C.K1 (ε * nr (z - x))) ((1 - 2 * C.e) * (C.Λ - C.D (ε * nr (z - x)) + P)) ρ' (c * (u / (C.t * (ε * nr (z - x))) - l * C.t / (ε * nr (z - x)) ^ 2))
          have fin {r κ : ℝ} (r0 : 0 ≤ r) (h : Ineq C hm σ (C.m K l) l u d (C.ρc (ε * nr (z - x))) (C.W (ε * nr (z - x))) (C.K1 (ε * nr (z - x)))
              ((1 - 2 * C.e) * (C.Λ - C.D (ε * nr (z - x)) + P)) r κ) (h1 : Q * (r / C.t) ≤ ϱ z) (h2 : κ ≤ l * c * HG z) :
              V * (hm / 6 + Q * C.t) - (V - u) * ϱ z - l * ((d - C.t + 1) * Q - 1.2 * hm) - l * c * Q * HG z +
              Q * (σ * (T * (C.t - HR z) + (C.t - 1) - HW z) + C.t * (HK z - HK x)) ≤ (1 - 2 * C.e) * (C.Λ - HD z + P) := by
            rw [show HK z = _ from Hx_out hz]
            --> ⊢ … + Q * (… + C.t * (C.K1 (ε * nr (z - x)) - HK x)) ≤ (1 - 2 * C.e) * (C.Λ - HD z + P)
            simp only [HD, HR, HW, Hx_out hz]
            --> ⊢ … + Q * (σ * (T * (C.t - C.ρc (ε * nr (z - x)) / C.t) + (C.t - 1) - C.W (ε * nr (z - x))) + …) ≤ (1 - 2 * C.e) * (C.Λ - C.D (ε * nr (z - x)) + P)
            linear_combination h Q T Q0 T0 T1 + mul_le_mul_of_nonneg_left h1 Vu' + hm / 6 * X1 + Q * (r / C.t) * X0 -
              (hm / 6 + Q * (C.t - r / C.t)) * hV + Q * h2
          have ge := ϱge z hz ρ a b
          --> ge : Q * ((ρ + ρ ^ 3 * d * (ε * nr (z - x) + inner ℝ dir (ε • emb (z - x)))) / C.t) ≤ ϱ z
          rcases hl with ⟨hl, hu⟩ | ⟨L1, hu, -⟩
          --> hl : l = 0;  hu : u = 0
          · exact fin a h ((drop n1 Q0 d0 a z).trans ge) (by simp [hl, hu])
          --> L1 : 0.6 ≤ L;  hu : u = l * (3.05 / L)
          have L0 : 0 < L := by linarith
          have ss : C.s0 ≤ ε * nr (z - x) := by linarith [hL z hz, hC.s1]
          obtain ⟨X, x1, x2, x3⟩ := hg.slope n1 ss
          --> X : ℝ;  x1 : |X| ≤ 1;  x2 : inner ℝ dir (ε • emb (z - x)) = ε * nr (z - x) * X
          --> x3 : |inner ℝ dir (grad g (z - x)) / ε + X / (ε * nr (z - x)) ^ 2| ≤ (C.t - 1) / (ε * nr (z - x)) ^ 2
          obtain ⟨q, rfl⟩ : ∃ q, X = 2 * q - 1 := ⟨(X + 1) / 2, by ring⟩
          rw [abs_le] at x1 x3
          --> x1 : -1 ≤ 2 * q - 1 ∧ 2 * q - 1 ≤ 1
          --> x3 : -((C.t - 1) / (ε * nr (z - x)) ^ 2) ≤ … ∧ inner ℝ dir (grad g (z - x)) / ε + (2 * q - 1) / (ε * nr (z - x)) ^ 2 ≤ (C.t - 1) / (ε * nr (z - x)) ^ 2
          have q0 : 0 ≤ q := by linarith
          have q1 : 0 ≤ 1 - q := by linarith
          rw [x2] at ge
          --> ge : Q * ((ρ + ρ ^ 3 * d * (ε * nr (z - x) + ε * nr (z - x) * (2 * q - 1))) / C.t) ≤ ϱ z
          refine fin (r := (1 - q) * ρ + q * ρ') (κ := c * (u / (C.t * (ε * nr (z - x))) + l * (2 - C.t - 2 * q) / (ε * nr (z - x)) ^ 2))
            (by positivity) (fun Q T Q0 T0 T1 => ?_) ?_ ?_
          --> Q0✝ : 0 ≤ Q✝;  Qle : Q✝ ≤ ε ^ 3 / (4 * Real.pi) * ∑ n ∈ S, p n * (C.k2 * f n)
          --> ϱge : ∀ z ∉ S, ∀ (ρ : ℝ), 0 ≤ ρ → … → Q✝ * … ≤ ϱ z;  T0✝ : 0 ≤ T✝;  T1✝ : T✝ ≤ C.Tm;  T2 : T✝ ≤ QA
          --> hT : HW x ≤ T✝ * (C.t - HR x) + (C.t - 1);  φle : φ x ≤ hm / 6 + C.t * Q✝ - ϱ x
          --> dip : ∀ (L : ℝ), 0.6 ≤ L → (∀ z ∉ S, L ≤ ε * nr (z - x)) → d * Q✝ ≤ γ + 1.2 * hm + (C.t - 1) * Q✝ + inner ℝ dir (grad ϱ x) / ε
          --> dip' : l * ((d - C.t + 1) * Q✝ - 1.2 * hm) ≤ l * γ + u * ϱ x - l * c * Q✝ * HG x
          --> hV : C.m K l + HK x - Q✝ - T✝ = V
          --> fin : ∀ {r κ : ℝ}, 0 ≤ r → … → Q✝ * (r / C.t) ≤ ϱ z → κ ≤ l * c * HG z → V * (hm / 6 + Q✝ * C.t) - (V - u) * ϱ z - l * ((d - C.t + 1) * Q✝ - 1.2 * hm) - l * c * Q✝ * HG z + Q✝ * (σ * (T✝ * (C.t - HR z) + (C.t - 1) - HW z) + C.t * (HK z - HK x)) ≤ (1 - 2 * C.e) * (C.Λ - HD z + P)
          --> ge : Q✝ * ((ρ + ρ ^ 3 * d * (ε * nr (z - x) + ε * nr (z - x) * (2 * q - 1))) / C.t) ≤ ϱ z  ⊢ (long)
          · linear_combination mul_le_mul_of_nonneg_left (h Q T Q0 T0 T1) q1 + q * h' Q T Q0 T0 T1
          --> ⊢ Q * (((1 - q) * ρ + q * ρ') / C.t) ≤ ϱ z
          · linear_combination ge + Q * q / C.t * b'
          --> ⊢ c * (u / (C.t * (ε * nr (z - x))) + l * (2 - C.t - 2 * q) / (ε * nr (z - x)) ^ 2) ≤ l * c * HG z
          · simp only [HG, Hx_out hz, hu]
            --> ⊢ c * (l * (3.05 / L) / (C.t * (ε * nr (z - x))) + …) ≤ l * c * (3.05 / L * g (z - x) + inner ℝ dir (grad g (z - x)) / ε)
            linear_combination l * c * x3.1 + l * c * (3.05 / L) * hg.lo (z - x) _ ss (by linarith)) x
      --> this : V * (hm / 6 + Q * C.t) - (V - u) * ϱ x - l * ((d - C.t + 1) * Q - 1.2 * hm) - l * c * Q * HG x + Q * (σ * (T * (C.t - HR x) + (C.t - 1) - HW x) + C.t * (HK x - HK x)) ≤ (1 - 2 * C.e) * (C.Λ - HD x + P)
      linear_combination this + (1 - 2 * C.e) * f2 + V * φle + dip' + Q * σ * hT
  refine le_trans ?_ (locE_ge hC.e0 hC.e1 φ0 φx Lφ0.le (ε * C.k2 * l))
  --> ⊢ … ≤ ((1 - 2 * C.e) * Lp φ x + ε * C.k2 * l * ‖grad φ x‖) / φ x - (ε * C.k2 * l) ^ 2 * ((1 + 2 * C.e) / (8 * C.e * (1 - 2 * C.e)))
  have sm : ε ^ 3 / (4 * Real.pi) * C.k2 * ∑ n ∈ S, p n * (f n + C.A (ε * nr (n - x))) ≥ Q + T := by
    grw [Qle, T2, QAle]
    --> ⊢ … ≥ ε ^ 3 / (4 * Real.pi) * ∑ n ∈ S, p n * (C.k2 * f n) + ε ^ 3 / (4 * Real.pi) * ∑ n ∈ S, p n * (C.k2 * C.A (ε * nr (n - x)))
    simp only [mul_sum, ← sum_add_distrib]
    --> ⊢ ∑ i ∈ S, ε ^ 3 / (4 * Real.pi) * C.k2 * (p i * (f i + C.A (ε * nr (i - x)))) ≥ ∑ x_1 ∈ S, (ε ^ 3 / (4 * Real.pi) * (p x_1 * (C.k2 * f x_1)) + ε ^ 3 / (4 * Real.pi) * (p x_1 * (C.k2 * C.A (ε * nr (x_1 - x)))))
    exact sum_le_sum fun n _ => le_of_eq (by ring)
  rw [div_eq_iff e0.ne'] at hγ
  --> hγ : ‖grad φ x‖ = γ * ε
  rw [← le_div_iff₀ φx, ← hV, Par.m] at main
  --> main : C.μ + K + l ^ 2 * (C.k2 * ((1 + 2 * C.e) / (8 * C.e * (1 - 2 * C.e)))) + HK x - Q - T ≤ ((1 - 2 * C.e) * f x + l * γ) / φ x
  rw [Lφ, hγ]
  --> ⊢ … ≤ ((1 - 2 * C.e) * (ε ^ 2 * (C.k2 * f x)) + ε * C.k2 * l * (γ * ε)) / φ x - …
  linear_combination ε ^ 2 * C.k2 * main + ε ^ 2 * C.k2 * sm

lemma per_ball {C ε g L δ} (hC : Valid C) (hg : Good C.t C.s0 ε g) (hb : BallC C L δ) (S E : Finset Z3) (x y : Z3)
    (hx : x ∈ E) (SE : S ⊆ E) (hS : ∀ z ∈ S, 1 < ε * nr (z - x)) (hE : ∀ z ∉ S, z ∈ E → ε * nr (z - x) ≤ 1)
    (hL : ∀ z ∉ E, L ≤ ε * nr (z - x)) :
    C.A (ε * nr (y - x)) * Hx S (fun z => if z ∈ E then 1 else 0) y -
      (δ (ε * nr (y - x)) + Hx E (fun w => C.δ1 (ε * nr (w - x)) (ε * nr (y - x))) x) ≤
      (1 - Hx S (fun z => if z ∈ E then 1 else 0) y) *
      (Hx S (fun z => if z ∈ E then C.D (ε * nr (z - y)) else 0) y - C.Pen (ε * nr (y - x))) := by
  have e0 := hg.e0
  --> e0 : 0 < ε
  set p := Hx S fun z => if z ∈ E then 1 else 0 with hp
  --> ⊢ C.A (ε * nr (y - x)) * p y - … ≤ (1 - p y) * …
  set I := Hx S fun z => if z ∈ E then C.D (ε * nr (z - y)) else 0 with hI
  --> ⊢ … ≤ (1 - p y) * (I y - C.Pen (ε * nr (y - x)))
  set X := Hx E fun w => C.δ1 (ε * nr (w - x)) (ε * nr (y - x)) with hX
  --> ⊢ C.A (ε * nr (y - x)) * p y - (δ (ε * nr (y - x)) + X x) ≤ (1 - p y) * (I y - C.Pen (ε * nr (y - x)))
  have p0 : 0 ≤ p y := le_Hx (fun n _ => by split_ifs <;> simp) y
  have p1 : p y ≤ 1 := Hx_le (fun n _ => by split_ifs <;> simp) y
  have I0 : 0 ≤ I y := le_Hx (fun n _ => by split_ifs <;> simp [hC.D0]) y
  have X0 : 0 ≤ X x := le_Hx (fun n _ => hC.δ0 _ _) x
  obtain ⟨h0, h | ⟨r1, η, q, η0, hη, H⟩⟩ := hb (ε * nr (y - x))
  --> h0 : C.Pen (ε * nr (y - x)) ≤ δ (ε * nr (y - x));  h : C.A (ε * nr (y - x)) ≤ C.Pen (ε * nr (y - x))
  · linear_combination h0 + p y * h + mul_nonneg (sub_nonneg.2 p1) I0 + X0
  --> h0 : C.Pen (ε * nr (y - x)) ≤ δ (ε * nr (y - x));  r1 : 1 < ε * nr (y - x);  η q : ℝ;  η0 : 0 ≤ η
  --> hη : ∀ (s : ℝ), η * (1 / (ε * nr (y - x)) + C.s0 - shield (ε * nr (y - x)) s - q) ≤ C.δ1 s (ε * nr (y - x))
  --> H : ∀ (p : ℝ), 0 ≤ p → p ≤ C.t ^ 2 / (ε * nr (y - x)) → ∃ α v, Line C L (ε * nr (y - x)) α v ∧ C.A (ε * nr (y - x)) * p - δ (ε * nr (y - x)) - max 0 (η * (p - q)) ≤ (1 - p) * (α * p + v - C.Pen (ε * nr (y - x)))
  by_cases hy : y ∈ S
  swap
  --> hy : y ∉ S
  · have : y ∉ E := fun h => (hE y hy h).not_gt r1
    simp only [p, I, Hx_out hy, if_neg this]; /-> ⊢ C.A (ε * nr (y - x)) * 0 - (δ (ε * nr (y - x)) + X x) ≤ (1 - 0) * (0 - C.Pen (ε * nr (y - x))) -/ linarith
  --> hy : y ∈ S
  obtain ⟨α, v, ⟨β, T, a, c, β0, ha, hv, hX⟩, h⟩ := H (p y) p0 (hit_le hg S E x y hy hS hE)
  --> α v : ℝ
  --> h : C.A (ε * nr (y - x)) * p y - δ (ε * nr (y - x)) - max 0 (η * (p y - q)) ≤ (1 - p y) * (α * p y + v - C.Pen (ε * nr (y - x)))
  --> β : ℝ;  T : Finset ℕ;  a c : ℕ → ℝ;  β0 : 0 ≤ β;  ha : ∀ k ∈ T, |a k| ≤ 0.9
  --> hv : v ≤ β * (∑ k ∈ T, c k * (1 / (ε * nr (y - x) - a k)) - 20 * (C.t - 1) * ∑ k ∈ T, |c k|)
  --> hX : ∀ (X : ℝ), -1 ≤ X → X ≤ 1 → ∑ k ∈ T, c k * axial (max L 1) (a k) X ≤ 0 ∧ ∀ (s : ℝ), 0 ≤ s → s ≤ √((ε * nr (y - x)) ^ 2 + 1 - 2 * (ε * nr (y - x)) * X) + C.s0 → α + β * ∑ k ∈ T, c k * axial 1 (a k) X ≤ C.D s
  have b1 : α * p y + v ≤ I y := (add_le_add le_rfl hv).trans (pole_bound hg (by linarith [hC.s2]) S E x y hy rfl hS hE hL C.D T a c β0 ha hX)
  have b2 : η * (p y - q) ≤ X x := by
    grw [hp, shield_bound hg hC.ts S E x y hy hx SE rfl hS hE]
    --> ⊢ η * (Hx E (fun w => 1 / (ε * nr (y - x)) + C.s0 - shield (ε * nr (y - x)) (ε * nr (w - x))) x - q) ≤ X x
    exact mp' E (fun z => η * (Hx E _ z - q)) X (fun n hn => by simp [X, Lp_mul, Lp_sub, Lp_const, Lp_Hx hn])
      (fun z hz => by simp only [X, Hx_out hz]; exact hη _) x
  linear_combination h + max_le X0 b2 + mul_le_mul_of_nonneg_left b1 (sub_nonneg.2 p1)

/-- The sites that the spheres in `J` leave free. -/
def Om {N} (ε : ℝ) (B : Finset Z3) (k : Fin N → Z3) (J : Finset (Fin N)) : Finset Z3 :=
  B.filter fun y => ∀ j ∈ J, 1 < ε * nr (y - k j)
def src {N} (C : Par) (ε : ℝ) (B : Finset Z3) (k : Fin N → Z3) (J : Finset (Fin N)) (y : Z3) : ℝ :=
  C.Λ - Hx (Om ε B k J) (fun z => C.D (ε * nr (z - y))) y + J.fold max 0 fun j => C.Pen (ε * nr (y - k j))
/-- The many-centre scattering solution. -/
def phi {N} (C : Par) (ε : ℝ) (B : Finset Z3) (k : Fin N → Z3) (J : Finset (Fin N)) : Z3 → ℝ :=
  Gr (Om ε B k J) fun n => ε ^ 2 * (C.k2 * src C ε B k J n)

lemma src_pos {N C} (hC : Valid C) (ε B) (k : Fin N → Z3) (J y) : 0 < src C ε B k J y := by
  obtain ⟨M, h1, h2⟩ := hC.D1
  --> M : ℝ;  h1 : M < C.Λ;  h2 : ∀ (s : ℝ), C.D s ≤ M
  exact add_pos_of_pos_of_nonneg (sub_pos.2 ((Hx_le (fun n _ => h2 _) y).trans_lt h1))
    ((le_fold_max _).2 (.inl le_rfl))

theorem lattice_bound {N C ε g R} (hC : Valid C) (hg : Good C.t C.s0 ε g) (hd : Dyn C R ε) (hc : Classes C ε)
    (hN : 2 ≤ N) (B : Finset Z3) (k : Fin N → Z3) (hR : ∀ z ∈ B, ∀ x ∈ B, ε * nr (z - x) ≤ R)
    (hB : ∀ i, ∀ z ∉ B, C.ℓ ≤ ε * nr (z - k i)) (hk : ∀ i j, i ≠ j → 1 < ε * nr (k i - k j)) :
    ε ^ 2 * C.k2 * (N * C.μ - ε ^ 3 / (4 * Real.pi) * C.k2 * (B.card * C.Λ)) ≤
      ∑ i, locE C.e (phi C ε B k (univ.erase i)) (k i) := by
  have e0 := hg.e0; have k0 := hC.k0
  --> e0 : 0 < ε;  k0 : 0 < C.k2
  have : Nontrivial (Fin N) := Fin.nontrivial_iff_two_le.2 hN
  choose nn n1 n2 using fun i => (univ.erase i).exists_min_image (fun j => nr (k i - k j))
    (by obtain ⟨j, h⟩ := exists_ne i; /-> i j : Fin N;  h : j ≠ i  ⊢ (univ.erase i).Nonempty -/ exact ⟨j, by simpa⟩)
  --> nn : Fin N → Fin N;  n1 : ∀ (i : Fin N), nn i ∈ univ.erase i
  --> n2 : ∀ (i x' : Fin N), x' ∈ univ.erase i → nr (k i - k (nn i)) ≤ nr (k i - k x')
  choose L K P Pm δ L1 L2 P1 P2 one bal mass using fun i => hc.2 _ (hk i (nn i) (mem_erase.1 (n1 i)).1.symm)
  --> L K P Pm : Fin N → ℝ;  δ : Fin N → ℝ → ℝ;  L1 : ∀ (i : Fin N), L i + 1 ≤ ε * nr (k i - k (nn i))
  --> L2 : ∀ (i : Fin N), L i ≤ C.ℓ;  P1 : ∀ (i : Fin N) (s : ℝ), L i ≤ s → C.Pen s ≤ Pm i
  --> P2 : ∀ (i : Fin N), P i ≤ C.Pen (ε * nr (k i - k (nn i)))
  --> one : ∀ (i : Fin N), OneC C (C.k2 * (C.Λ + Pm i)) (L i) (K i) (P i)
  --> bal : ∀ (i : Fin N), BallC C (L i) (δ i)
  --> mass : ∀ (i : Fin N) (S : Finset Z3), ∑ n ∈ S, ε ^ 3 * (C.k2 * δ i (ε * nr n)) ≤ 4 * Real.pi * K i
  let S := Om ε B k univ
  let E i := Om ε B k (univ.erase i)
  have mS z : z ∈ S ↔ z ∈ B ∧ ∀ j, 1 < ε * nr (z - k j) := by simp [S, Om]
  have mE i z : z ∈ E i ↔ z ∈ B ∧ ∀ j, j ≠ i → 1 < ε * nr (z - k j) := by simp [E, Om]
  have hL i z (hz : z ∉ E i) : L i ≤ ε * nr (z - k i) := by
    by_cases h : z ∈ B
    --> h : z ∈ B
    · rw [mE] at hz; push Not at hz
      --> hz : z ∈ B → ∃ j, j ≠ i ∧ ε * nr (z - k j) ≤ 1
      obtain ⟨j, h1, h2⟩ := hz h
      --> j : Fin N;  h1 : j ≠ i;  h2 : ε * nr (z - k j) ≤ 1
      have a := n2 i j (by simpa)
      --> a : nr (k i - k (nn i)) ≤ nr (k i - k j)
      have b := nr_tri (k i) z (k j)
      --> b : nr (k i - k j) ≤ nr (k i - z) + nr (z - k j)
      rw [nr_comm (k i) z] at b
      --> b : nr (k i - k j) ≤ nr (z - k i) + nr (z - k j)
      linear_combination L1 i + ε * a + ε * b + h2
    --> h : z ∉ B
    · exact (L2 i).trans (hB i z h)
  have hE i z (h1 : z ∉ S) (h2 : z ∈ E i) : ε * nr (z - k i) ≤ 1 := by
    rw [mE] at h2; by_contra! h
    --> h2 : z ∈ B ∧ ∀ (j : Fin N), j ≠ i → 1 < ε * nr (z - k j);  h : 1 < ε * nr (z - k i)  ⊢ False
    exact h1 ((mS z).2 ⟨h2.1, fun j => by by_cases hj : j = i; /-> j : Fin N;  hj : j = i  ⊢ 1 < ε * nr (z - k j) -/ exacts [hj ▸ h, h2.2 j hj]⟩)
  have uniq {i j z} (h1 : z ∉ S) (h2 : z ∈ E i) (h : j ≠ i) : z ∉ E j := fun h3 =>
    (hE j z h1 h3).not_gt (((mE i z).1 h2).2 j h)
  have sle z (hz : z ∉ S) (J : Finset (Fin N)) {a : ℝ} (ha : 0 ≤ a) : ∑ i ∈ J, (if z ∈ E i then a else 0) ≤ a := by
    by_cases h : ∃ i ∈ J, z ∈ E i
    --> h : ∃ i ∈ J, z ∈ E i
    · obtain ⟨i, hi, h⟩ := h
      --> i : Fin N;  hi : i ∈ J;  h : z ∈ E i
      rw [sum_eq_single_of_mem i hi fun j _ hj => if_neg (uniq hz h hj), if_pos h]
    --> h : ¬∃ i ∈ J, z ∈ E i
    · rwa [sum_eq_zero fun i hi => if_neg fun h' => h ⟨i, hi, h'⟩]
  let p i := Hx S fun z => if z ∈ E i then 1 else 0
  have p0 i y : 0 ≤ p i y := le_Hx (fun n _ => by split_ifs <;> simp) y
  have p1 i y : p i y ≤ 1 := Hx_le (fun n _ => by split_ifs <;> simp) y
  have pout i z (hz : z ∉ E i) : p i z = 0 :=
    (Hx_out fun h => hz ((mE i z).2 ⟨((mS z).1 h).1, fun j _ => ((mS z).1 h).2 j⟩)).trans (if_neg hz)
  have pin i z (h1 : z ∉ S) (hz : z ∈ E i) : p i z = 1 := (Hx_out h1).trans (if_pos hz)
  have kB i : k i ∈ B := by by_contra h; have := hB i _ h; simp at this; /-> h : k i ∉ B;  this : C.ℓ ≤ 0  ⊢ False -/ linarith [hC.l0]
  have each i := one_centre hC hg hd (one i) (E i) (k i) ((mE i _).2 ⟨kB i, fun j h => hk i j h.symm⟩)
    (fun z hz => hR z ((mE i z).1 hz).1 _ (kB i)) (hL i) (src C ε B k (univ.erase i)) (p i) (src_pos hC _ _ _ _)
    (fun n hn => mul_le_mul_of_nonneg_left (add_le_add (sub_le_self _ (le_Hx (fun _ _ => hC.D0 _) _))
      ((fold_max_le _).2 ⟨(hC.Pen0 _).trans (P1 i _ le_rfl), fun j hj => P1 i _ (by
        --> i : Fin N;  n : Z3;  hn : ε * nr (n - k i) < 1;  j : Fin N;  hj : j ∈ univ.erase i
        --> ⊢ L i ≤ ε * nr (n - k j)
        linear_combination L1 i + ε * n2 i j hj + ε * nr_tri (k i) n (k j) + hn + ε * nr_comm (k i) n)⟩)) k0.le)
    (add_le_add le_rfl ((le_fold_max _).2 (.inr ⟨_, n1 i, P2 i⟩))) (pout i)
    (fun n hn => by
      --> i : Fin N;  n : Z3;  hn : n ∈ E i  ⊢ 0 ≤ Lp (p i) n
      by_cases h : n ∈ S
      --> h : n ∈ S
      exacts [(Lp_Hx h).ge, Lp_nonneg fun m => (p1 i m).trans (pin i n h hn).ge])
    (fun n hn h => pin i n (fun h' => h.not_gt (((mS n).1 h').2 i)) hn)
  --> each : ∀ (i : Fin N), ε ^ 2 * C.k2 * (C.μ + (K i + Hx (E i) (fun z => C.K1 (ε * nr (z - k i))) (k i)) - ε ^ 3 / (4 * Real.pi) * C.k2 * ∑ n ∈ E i, p i n * (src C ε B k (univ.erase i) n + C.A (ε * nr (n - k i)))) ≤ locE C.e (Gr (E i) fun n => ε ^ 2 * (C.k2 * src C ε B k (univ.erase i) n)) (k i)
  let X i y := Hx (E i) fun w => C.δ1 (ε * nr (w - k i)) (ε * nr (y - k i))
  let Δ i y := δ i (ε * nr (y - k i)) + X i y (k i)
  have point y : ∑ i, p i y * (src C ε B k (univ.erase i) y + C.A (ε * nr (y - k i))) ≤
      C.Λ + ∑ i, Δ i y := by
    let I i := Hx S fun z => if z ∈ E i then C.D (ε * nr (z - y)) else 0
    let Pn i := C.Pen (ε * nr (y - k i))
    have a1 : ∑ i, p i y ≤ 1 := mp' S (fun z => ∑ i, p i z) (fun _ => 1)
      (fun n hn => by simp [Lp_sum, Lp_const, p, Lp_Hx hn])
      (fun z hz => by simpa only [p, Hx_out hz] using sle z hz univ zero_le_one) y
    obtain ⟨M, M1, M2⟩ := hC.D1
    --> M : ℝ;  M1 : M < C.Λ;  M2 : ∀ (s : ℝ), C.D s ≤ M
    have a2 : ∑ i, I i y ≤ M := mp' S (fun z => ∑ i, I i z) (fun _ => M)
      (fun n hn => by simp [Lp_sum, Lp_const, I, Lp_Hx hn])
      (fun z hz => by simpa only [I, Hx_out hz] using (sle z hz univ (hC.D0 _)).trans (M2 _)) y
    have a3 : 0 ≤ ∑ i, Pn i := sum_nonneg fun i _ => hC.Pen0 _
    obtain ⟨X, hX⟩ : ∃ X, X = C.Λ - ∑ i, I i y + ∑ i, Pn i := ⟨_, rfl⟩
    have X0 : 0 ≤ X := by linarith
    have a4 i : src C ε B k (univ.erase i) y ≤ X + I i y - Pn i := by
      have b1 := mp' S (fun z => ∑ j ∈ univ.erase i, I j z) (Hx (E i) fun z => C.D (ε * nr (z - y)))
        (fun n hn => by
          --> n : Z3;  hn : n ∈ S
          --> ⊢ Lp (fun z => ∑ j ∈ univ.erase i, I j z) n ≤ Lp (Hx (E i) fun z => C.D (ε * nr (z - y))) n
          rw [Lp_Hx ((mE i n).2 ⟨((mS n).1 hn).1, fun j _ => ((mS n).1 hn).2 j⟩)]
          --> ⊢ Lp (fun z => ∑ j ∈ univ.erase i, I j z) n ≤ 0
          simp only [Lp_sum, I, Lp_Hx hn, sum_const_zero, le_rfl])
        (fun z hz => by
          --> z : Z3;  hz : z ∉ S  ⊢ ∑ j ∈ univ.erase i, I j z ≤ Hx (E i) (fun z => C.D (ε * nr (z - y))) z
          simp only [I, Hx_out hz]
          --> ⊢ (∑ x ∈ univ.erase i, if z ∈ E x then C.D (ε * nr (z - y)) else 0) ≤ Hx (E i) (fun z => C.D (ε * nr (z - y))) z
          by_cases h : z ∈ E i
          --> h : z ∈ E i
          · rw [sum_eq_zero fun j hj => if_neg (uniq hz h (mem_erase.1 hj).1)]
            --> ⊢ 0 ≤ Hx (E i) (fun z => C.D (ε * nr (z - y))) z
            exact le_Hx (fun _ _ => hC.D0 _) _
          --> h : z ∉ E i
          · rw [Hx_out h]; exact sle z hz _ (hC.D0 _)) y
      --> b1 : ∑ j ∈ univ.erase i, I j y ≤ Hx (E i) (fun z => C.D (ε * nr (z - y))) y
      have b2 : (univ.erase i).fold max 0 Pn ≤ ∑ j ∈ univ.erase i, Pn j := (fold_max_le _).2
        ⟨sum_nonneg fun _ _ => hC.Pen0 _, fun j hj => single_le_sum (f := Pn) (fun _ _ => hC.Pen0 _) hj⟩
      have b3 := add_sum_erase univ Pn (mem_univ i)
      --> b3 : Pn i + ∑ x ∈ univ.erase i, Pn x = ∑ x, Pn x
      have b4 := add_sum_erase univ (I · y) (mem_univ i)
      --> b4 : I i y + ∑ x ∈ univ.erase i, I x y = ∑ x, I x y
      change C.Λ - Hx (E i) _ y + (univ.erase i).fold max 0 Pn ≤ _
      --> ⊢ C.Λ - Hx (E i) (fun z => C.D (ε * nr (z - y))) y + fold max 0 Pn (univ.erase i) ≤ X + I i y - Pn i
      linarith
    have a5 i : p i y * (src C ε B k (univ.erase i) y + C.A (ε * nr (y - k i))) ≤
        p i y * X + I i y - Pn i + Δ i y := by
      have b : _ * p i y - Δ i y ≤ (1 - p i y) * (I i y - Pn i) :=
        per_ball hC hg (bal i) S (E i) (k i) y ((mE i _).2 ⟨kB i, fun j h => hk i j h.symm⟩)
          (fun z h => (mE i z).2 ⟨((mS z).1 h).1, fun j _ => ((mS z).1 h).2 j⟩) (fun z hz => ((mS z).1 hz).2 i) (hE i) (hL i)
      --> b : C.A (ε * nr (y - k i)) * p i y - Δ i y ≤ (1 - p i y) * (I i y - Pn i)
      linear_combination b + mul_le_mul_of_nonneg_left (a4 i) (p0 i y)
    refine (sum_le_sum fun i _ => a5 i).trans ?_
    --> ⊢ ∑ i, (p i y * X + I i y - Pn i + Δ i y) ≤ C.Λ + ∑ i, Δ i y
    simp only [sum_add_distrib, sum_sub_distrib, ← sum_mul]
    --> ⊢ (∑ i, p i y) * X + ∑ x, I x y - ∑ x, Pn x + ∑ x, Δ x y ≤ C.Λ + ∑ x, Δ x y
    linear_combination X * a1 + hX
  refine le_trans ?_ (sum_le_sum fun i _ => each i)
  --> ⊢ … ≤ ∑ i, ε ^ 2 * C.k2 * (C.μ + (K i + Hx (E i) (fun z => C.K1 (ε * nr (z - k i))) (k i)) - ε ^ 3 / (4 * Real.pi) * C.k2 * ∑ n ∈ E i, p i n * (src C ε B k (univ.erase i) n + C.A (ε * nr (n - k i))))
  rw [← mul_sum]
  --> ⊢ … ≤ ε ^ 2 * C.k2 * ∑ i, …
  refine mul_le_mul_of_nonneg_left ?_ (by positivity)
  --> ⊢ ↑N * C.μ - … ≤ …
  have ext i (F : Z3 → ℝ) : ∑ n ∈ E i, p i n * F n = ∑ n ∈ B, p i n * F n :=
    sum_subset (filter_subset _ _) fun z _ hz => by simp [pout i z hz]
  have sh (F : ℝ → ℝ) (K x) (h : ∀ S : Finset Z3, ∑ n ∈ S, ε ^ 3 * (C.k2 * F (ε * nr n)) ≤ 4 * Real.pi * K) :
      ε ^ 3 / (4 * Real.pi) * C.k2 * ∑ y ∈ B, F (ε * nr (y - x)) ≤ K := by
    have := h (B.image (· - x))
    --> this : ∑ n ∈ image (fun x_1 => x_1 - x) B, ε ^ 3 * (C.k2 * F (ε * nr n)) ≤ 4 * Real.pi * K
    rw [sum_image sub_left_injective.injOn, ← mul_sum, ← mul_sum, ← div_le_iff₀' (by positivity)] at this
    --> this : ε ^ 3 * (C.k2 * ∑ i ∈ B, F (ε * nr (i - x))) / (4 * Real.pi) ≤ K
    linear_combination this
  have m i : ε ^ 3 / (4 * Real.pi) * C.k2 * ∑ y ∈ B, Δ i y ≤ K i + Hx (E i) (fun z => C.K1 (ε * nr (z - k i))) (k i) := by
    rw [sum_add_distrib, mul_add]
    --> ⊢ ε ^ 3 / (4 * Real.pi) * C.k2 * ∑ x ∈ B, δ i (ε * nr (x - k i)) + ε ^ 3 / (4 * Real.pi) * C.k2 * ∑ x ∈ B, X i x (k i) ≤ …
    exact add_le_add (sh _ _ _ (mass i)) (mp' (E i) (fun z => ε ^ 3 / (4 * Real.pi) * C.k2 * ∑ y ∈ B, X i y z) _
      (fun n hn => by simp [X, Lp_mul, Lp_sum, Lp_Hx hn]) (fun z hz => by simp only [X, Hx_out hz]; exact sh _ _ _ (hc.1 _)) _)
  have s1 := sum_le_sum fun i (_ : i ∈ univ) => m i
  --> s1 : ∑ i, ε ^ 3 / (4 * Real.pi) * C.k2 * ∑ y ∈ B, Δ i y ≤ ∑ i, (K i + Hx (E i) (fun z => C.K1 (ε * nr (z - k i))) (k i))
  have s2 := sum_le_sum fun y (_ : y ∈ B) => point y
  --> s2 : ∑ i ∈ B, ∑ i_1, p i_1 i * (src C ε B k (univ.erase i_1) i + C.A (ε * nr (i - k i_1))) ≤ ∑ i ∈ B, (C.Λ + ∑ i_1, Δ i_1 i)
  rw [sum_comm, sum_add_distrib, sum_comm (s := B)] at s2
  --> s2 : ∑ y, ∑ x ∈ B, p y x * (src C ε B k (univ.erase y) x + C.A (ε * nr (x - k y))) ≤ ∑ x ∈ B, C.Λ + ∑ y, ∑ x ∈ B, Δ y x
  simp only [ext, sum_sub_distrib, sum_add_distrib, ← mul_sum, sum_const, card_univ, Fintype.card_fin, nsmul_eq_mul] at s1 s2 ⊢
  --> s1 : ε ^ 3 / (4 * Real.pi) * C.k2 * ∑ i, ∑ y ∈ B, Δ i y ≤ ∑ x, K x + ∑ x, Hx (E x) (fun z => C.K1 (ε * nr (z - k x))) (k x)
  --> s2 : … ≤ ↑(#B) * C.Λ + ∑ y, ∑ x ∈ B, Δ y x
  --> ⊢ … ≤ ↑N * C.μ + (∑ x, K x + ∑ x, Hx (E x) (fun z => C.K1 (ε * nr (z - k x))) (k x)) - ε ^ 3 / (4 * Real.pi) * C.k2 * ∑ i, ∑ n ∈ B, …
  linear_combination s1 + ε ^ 3 / (4 * Real.pi) * C.k2 * s2

/-! ## From the lattice to the continuum -/

lemma int_sq {N} {F : (Fin N → Space) → ℝ} (h : Continuous F) (hs : HasCompactSupport F) :
    Integrable fun x => F x ^ 2 := (h.memLp_of_hasCompactSupport hs).integrable_sq

lemma transl {N} {ψ : (Fin N → Space) → ℝ} (hψ : ContDiff ℝ (⊤ : ℕ∞) ψ) (hs : HasCompactSupport ψ) (h) :
    ∫ x, (ψ (x + h) - ψ x) ^ 2 ≤ ∫ x, fderiv ℝ ψ x h ^ 2 := by
  have c : Continuous fun x => fderiv ℝ ψ x h := (hψ.continuous_fderiv (by simp)).clm_apply continuous_const
  have i := int_sq c (hs.fderiv_apply ℝ h)
  --> i : Integrable (fun x => (fderiv ℝ ψ x) h ^ 2) volume
  have d x (t : ℝ) : HasDerivAt (fun t : ℝ => ψ (x + t • h)) (fderiv ℝ ψ (x + t • h) h) t :=
    (hψ.differentiable (by simp) _).hasFDerivAt.comp_hasDerivAt t
      (by simpa using ((hasDerivAt_id t).smul_const h).const_add x)
  obtain ⟨F, hF⟩ : ∃ F : _ → ℝ, ∀ x, fderiv ℝ ψ x h = F x := ⟨_, fun _ => rfl⟩
  --> F : (Fin N → Space) → ℝ;  hF : ∀ (x : Fin N → Space), (fderiv ℝ ψ x) h = F x
  simp only [hF] at c i d ⊢
  --> c : Continuous fun x => F x;  i : Integrable (fun x => F x ^ 2) volume
  --> d : ∀ (x : Fin N → Space) (t : ℝ), HasDerivAt (fun t => ψ (x + t • h)) (F (x + t • h)) t
  --> ⊢ ∫ (x : Fin N → Space), (ψ (x + h) - ψ x) ^ 2 ≤ ∫ (x : Fin N → Space), F x ^ 2
  have e (t : ℝ) : ∫ x, F (x + t • h) ^ 2 = ∫ x, F x ^ 2 := integral_add_right_eq_self (F · ^ 2) _
  have ii : Integrable (Function.uncurry fun (t : ℝ) x => F (x + t • h) ^ 2) ((volume.restrict (Set.Ioc 0 1)).prod volume) := by
    refine (integrable_prod_iff (Continuous.aestronglyMeasurable (by fun_prop))).2
      ⟨.of_forall fun t => i.comp_add_right (t • h), ?_⟩
    --> ⊢ Integrable (fun x => ∫ (y : Fin N → Space), ‖Function.uncurry (fun t x => F (x + t • h) ^ 2) (x, y)‖) (volume.restrict (Set.Ioc 0 1))
    simp [e]
  refine (integral_mono_of_nonneg (.of_forall fun x => sq_nonneg _) ii.integral_prod_right
    (.of_forall fun x => ?_)).trans ((integral_integral_swap ii).ge.trans (by simp [e]))
  --> x : Fin N → Space
  --> ⊢ (ψ (x + h) - ψ x) ^ 2 ≤ (fun y => ∫ (x : ℝ) in Set.Ioc 0 1, Function.uncurry (fun t x => F (x + t • h) ^ 2) (x, y)) x
  simp only [Function.uncurry]
  --> ⊢ (ψ (x + h) - ψ x) ^ 2 ≤ ∫ (x_1 : ℝ) in Set.Ioc 0 1, F (x + x_1 • h) ^ 2
  obtain ⟨a, ha⟩ : ∃ a, a = ψ (x + h) - ψ x := ⟨_, rfl⟩
  rw [← intervalIntegral.integral_of_le zero_le_one]
  --> ⊢ (ψ (x + h) - ψ x) ^ 2 ≤ ∫ (x_1 : ℝ) in 0..1, F (x + x_1 • h) ^ 2
  refine le_trans ?_ (intervalIntegral.integral_mono (f := fun t : ℝ => 2 * a * F (x + t • h) - a ^ 2 * 1) zero_le_one
    (Continuous.intervalIntegrable (by fun_prop) _ _) (Continuous.intervalIntegrable (by fun_prop) _ _)
    fun t => by simp only; /-> t : ℝ  ⊢ 2 * a * F (x + t • h) - a ^ 2 * 1 ≤ F (x + t • h) ^ 2 -/ linarith [sq_nonneg (F (x + t • h) - a)])
  --> ⊢ (ψ (x + h) - ψ x) ^ 2 ≤ ∫ (u : ℝ) in 0..1, 2 * a * F (x + u • h) - a ^ 2 * 1
  rw [intervalIntegral.integral_eq_sub_of_hasDerivAt (fun t _ => ((d x t).const_mul _).sub ((hasDerivAt_id t).const_mul _))
    (Continuous.intervalIntegrable (by fun_prop) _ _)]
  --> ⊢ (ψ (x + h) - ψ x) ^ 2 ≤ ((fun y => 2 * a * ψ (x + y • h)) - fun y => a ^ 2 * id y) 1 - ((fun y => 2 * a * ψ (x + y • h)) - fun y => a ^ 2 * id y) 0
  simp [ha]; /-> ⊢ (ψ (x + h) - ψ x) ^ 2 ≤ 2 * (ψ (x + h) - ψ x) * ψ (x + h) - (ψ (x + h) - ψ x) ^ 2 - 2 * (ψ (x + h) - ψ x) * ψ x -/ linarith

lemma wt_prop {e a b : ℝ} (e0 : 0 < e) (e1 : e < 1 / 2) (ha : 0 ≤ a) (hb : 0 ≤ b) :
    0 < wt e a b ∧ wt e a b ≤ 1 / e ∧ wt e b a = (wt e a b)⁻¹ := by
  simp only [wt, add_comm b a]; split_ifs with h
  --> h : a + b = 0  ⊢ 0 < 1 ∧ 1 ≤ 1 / e ∧ 1 = 1⁻¹
  · exact ⟨one_pos, by rw [le_div_iff₀ e0]; linarith, by simp⟩
  --> h : ¬a + b = 0
  --> ⊢ 0 < (e * a + (1 - e) * b) / ((1 - e) * a + e * b) ∧ (e * a + (1 - e) * b) / ((1 - e) * a + e * b) ≤ 1 / e ∧ (e * b + (1 - e) * a) / ((1 - e) * b + e * a) = ((e * a + (1 - e) * b) / ((1 - e) * a + e * b))⁻¹
  · have h := mul_pos e0 ((add_nonneg ha hb).lt_of_ne' h)
    --> h : 0 < e * (a + b)
    have p : 0 < (1 - e) * a + e * b := by nlinarith
    have q : 0 < e * a + (1 - e) * b := by nlinarith
    refine ⟨by positivity, ?_, by rw [inv_div]; /-> ⊢ (e * b + (1 - e) * a) / ((1 - e) * b + e * a) = ((1 - e) * a + e * b) / (e * a + (1 - e) * b) -/ ring⟩
    --> ⊢ (e * a + (1 - e) * b) / ((1 - e) * a + e * b) ≤ 1 / e
    rw [div_le_div_iff₀ p e0]; /-> ⊢ (e * a + (1 - e) * b) * e ≤ 1 * ((1 - e) * a + e * b) -/ nlinarith [mul_pos e0 p]

/-- Picone's inequality for one translation. -/
lemma picone {N} {ψ Φ : (Fin N → Space) → ℝ} (hψ : ContDiff ℝ (⊤ : ℕ∞) ψ) (hs : HasCompactSupport ψ)
    {e : ℝ} (e0 : 0 < e) (e1 : e < 1 / 2) (m : Measurable Φ) (h0 : ∀ x, 0 ≤ Φ x) (h) :
    Integrable (fun x => (2 - wt e (Φ x) (Φ (x + h)) - wt e (Φ x) (Φ (x - h))) * ψ x ^ 2) ∧
    ∫ x, (2 - wt e (Φ x) (Φ (x + h)) - wt e (Φ x) (Φ (x - h))) * ψ x ^ 2 ≤ ∫ x, fderiv ℝ ψ x h ^ 2 := by
  let F h x := ψ x ^ 2 - wt e (Φ x) (Φ (x + h)) * ψ x ^ 2
  have w x y := wt_prop e0 e1 (h0 x) (h0 y)
  --> w : ∀ (x y : Fin N → Space), 0 < wt e (Φ x) (Φ y) ∧ wt e (Φ x) (Φ y) ≤ 1 / e ∧ wt e (Φ y) (Φ x) = (wt e (Φ x) (Φ y))⁻¹
  have i0 := int_sq hψ.continuous hs
  --> i0 : Integrable (fun x => ψ x ^ 2) volume
  have i h : Integrable (F h) := i0.sub (i0.bdd_mul (c := 1 / e)
    (Measurable.ite (measurableSet_eq_fun (by fun_prop) (by fun_prop)) (by fun_prop) (by fun_prop)).aestronglyMeasurable
    (.of_forall fun x => (abs_of_pos (w _ _).1).le.trans (w _ _).2.1))
  have e x : (2 - wt e (Φ x) (Φ (x + h)) - wt e (Φ x) (Φ (x - h))) * ψ x ^ 2 = F h x + F (-h) x := by
    simp only [F, ← sub_eq_add_neg]; /-> ⊢ … = ψ x ^ 2 - wt e (Φ x) (Φ (x + h)) * ψ x ^ 2 + (ψ x ^ 2 - wt e (Φ x) (Φ (x - h)) * ψ x ^ 2) -/ ring
  --> ⊢ Integrable (fun x => (2 - wt e✝ (Φ x) (Φ (x + h)) - wt e✝ (Φ x) (Φ (x - h))) * ψ x ^ 2) volume ∧ ∫ (x : Fin N → Space), (2 - wt e✝ (Φ x) (Φ (x + h)) - wt e✝ (Φ x) (Φ (x - h))) * ψ x ^ 2 ≤ …
  simp only [e]
  --> ⊢ Integrable (fun x => F h x + F (-h) x) volume ∧ ∫ (x : Fin N → Space), F h x + F (-h) x ≤ …
  refine ⟨(i _).add (i _), le_trans ?_ (transl hψ hs h)⟩
  --> ⊢ ∫ (x : Fin N → Space), F h x + F (-h) x ≤ ∫ (x : Fin N → Space), (ψ (x + h) - ψ x) ^ 2
  rw [integral_add (i _) (i _), ← integral_add_right_eq_self (F (-h)) h, ← integral_add (i _) ((i _).comp_add_right h)]
  --> ⊢ ∫ (a : Fin N → Space), F h a + F (-h) (a + h) ≤ ∫ (x : Fin N → Space), (ψ (x + h) - ψ x) ^ 2
  refine integral_mono ((i _).add ((i _).comp_add_right h)) (int_sq (by have := hψ.continuous; /-> this : Continuous ψ  ⊢ Continuous fun x => ψ (x + h) - ψ x -/ fun_prop)
    ((hs.comp_homeomorph (Homeomorph.addRight h)).sub hs)) fun x => ?_
  --> x : Fin N → Space  ⊢ F h x + F (-h) (x + h) ≤ (ψ (x + h) - ψ x) ^ 2
  obtain ⟨a, -, b⟩ := w x (x + h)
  --> a : 0 < wt e✝ (Φ x) (Φ (x + h));  b : wt e✝ (Φ (x + h)) (Φ x) = (wt e✝ (Φ x) (Φ (x + h)))⁻¹
  simp only [F, add_neg_cancel_right, b]
  --> ⊢ ψ x ^ 2 - wt e✝ (Φ x) (Φ (x + h)) * ψ x ^ 2 + (ψ (x + h) ^ 2 - (wt e✝ (Φ x) (Φ (x + h)))⁻¹ * ψ (x + h) ^ 2) ≤ (ψ (x + h) - ψ x) ^ 2
  generalize wt _ (Φ x) (Φ (x + h)) = t at *
  --> t : ℝ;  a : 0 < t;  b : wt e✝ (Φ (x + h)) (Φ x) = t⁻¹
  --> ⊢ ψ x ^ 2 - t * ψ x ^ 2 + (ψ (x + h) ^ 2 - t⁻¹ * ψ (x + h) ^ 2) ≤ (ψ (x + h) - ψ x) ^ 2
  have : 0 ≤ (ψ (x + h) - t * ψ x) ^ 2 / t := by positivity
  rw [← sub_nonneg]; refine this.trans (le_of_eq ?_); field_simp; /-> ⊢ (ψ (x + h) - t * ψ x) ^ 2 = t * (ψ (x + h) - ψ x) ^ 2 - (t * ψ x ^ 2 * (1 - t) + ψ (x + h) ^ 2 * (t - 1)) -/ ring

lemma exists_box {ε a ℓ : ℝ} (e0 : 0 < ε) (e1 : ε * 4 < 1) (a0 : 0 ≤ a) (l0 : 0 ≤ ℓ) : ∃ B : Finset Z3,
    ε ^ 3 * B.card ≤ (a + 2 * ℓ + 1) ^ 3 ∧ (∀ z ∈ B, ∀ x ∈ B, ε * nr (z - x) ≤ 7 / 4 * (a + 2 * ℓ + 1)) ∧
    ∀ x : Z3, (∀ k, 0 ≤ x k ∧ ε * x k ≤ a) → ∀ z ∉ B, ℓ ≤ ε * nr (z - x) := by
  have ex (b : ℝ) (hb : 0 ≤ b) : ∃ n : ℕ, b ≤ ε * n ∧ ε * n ≤ b + ε :=
    ⟨⌈b / ε⌉₊, (div_le_iff₀' e0).1 (Nat.le_ceil _), by
      --> b : ℝ;  hb : 0 ≤ b  ⊢ ε * ↑⌈b / ε⌉₊ ≤ b + ε
      grw [Nat.ceil_lt_add_one (div_nonneg hb e0.le)]; apply le_of_eq; /-> ⊢ ε * (b / ε + 1) = b + ε -/ field_simp⟩
  obtain ⟨n, n1, n2⟩ := ex a a0
  --> n : ℕ;  n1 : a ≤ ε * ↑n;  n2 : ε * ↑n ≤ a + ε
  obtain ⟨m, m1, m2⟩ := ex ℓ l0
  --> m : ℕ;  m1 : ℓ ≤ ε * ↑m;  m2 : ε * ↑m ≤ ℓ + ε
  refine ⟨Fintype.piFinset fun _ => Icc (-m : ℤ) (n + m), ?_, fun z hz x hx => ?_, fun x hx z hz => ?_⟩
  --> ⊢ ε ^ 3 * ↑(#(Fintype.piFinset fun x => Icc (-↑m) (↑n + ↑m))) ≤ (a + 2 * ℓ + 1) ^ 3
  · have : ((n : ℤ) + m + 1 - -m).toNat = n + 2 * m + 1 := by omega
    rw [Fintype.card_piFinset_const, Int.card_Icc, this]; push_cast
    --> ⊢ ε ^ 3 * (↑n + 2 * ↑m + 1) ^ 3 ≤ (a + 2 * ℓ + 1) ^ 3
    rw [← mul_pow]; gcongr ?_ ^ 3; /-> ⊢ ε * (↑n + 2 * ↑m + 1) ≤ a + 2 * ℓ + 1 -/ linarith
  --> z : Z3;  hz : z ∈ Fintype.piFinset fun x => Icc (-↑m) (↑n + ↑m);  x : Z3
  --> hx : x ∈ Fintype.piFinset fun x => Icc (-↑m) (↑n + ↑m)  ⊢ ε * nr (z - x) ≤ 7 / 4 * (a + 2 * ℓ + 1)
  · simp only [Fintype.mem_piFinset, mem_Icc] at hz hx
    --> hz : ∀ (a : Fin 3), -↑m ≤ z a ∧ z a ≤ ↑n + ↑m;  hx : ∀ (a : Fin 3), -↑m ≤ x a ∧ x a ≤ ↑n + ↑m
    have : nr (z - x) ≤ 7 / 4 * (n + 2 * m) := norm_le3 fun k => by
      --> k : Fin 3  ⊢ |(emb (z - x)).ofLp k| ≤ ↑n + 2 * ↑m
      have : |z k - x k| ≤ n + 2 * m := by have := hz k; have := hx k; rw [abs_le]; /-> this✝ : -↑m ≤ z k ∧ z k ≤ ↑n + ↑m;  this : -↑m ≤ x k ∧ x k ≤ ↑n + ↑m  ⊢ -(↑n + 2 * ↑m) ≤ z k - x k ∧ z k - x k ≤ ↑n + 2 * ↑m -/ omega
      simpa using (Int.cast_le (R := ℝ)).2 this
    grw [this]; /-> ⊢ ε * (7 / 4 * (↑n + 2 * ↑m)) ≤ 7 / 4 * (a + 2 * ℓ + 1) -/ linarith
  --> x : Z3;  hx : ∀ (k : Fin 3), 0 ≤ x k ∧ ε * ↑(x k) ≤ a;  z : Z3
  --> hz : z ∉ Fintype.piFinset fun x => Icc (-↑m) (↑n + ↑m)
  · simp only [Fintype.mem_piFinset, mem_Icc, not_forall] at hz
    --> hz : ∃ x, ¬(-↑m ≤ z x ∧ z x ≤ ↑n + ↑m)
    obtain ⟨k, hk⟩ := hz
    --> k : Fin 3;  hk : ¬(-↑m ≤ z k ∧ z k ≤ ↑n + ↑m)
    have h1 : x k ≤ n := by exact_mod_cast le_of_mul_le_mul_left ((hx k).2.trans n1) e0
    have h2 : m ≤ |z k - x k| := by have := (hx k).1; rw [le_abs]; /-> this : 0 ≤ x k  ⊢ ↑m ≤ z k - x k ∨ ↑m ≤ -(z k - x k) -/ omega
    refine m1.trans (mul_le_mul_of_nonneg_left (le_trans ?_ (coord_le _ k)) e0.le)
    --> ⊢ ↑m ≤ |↑((z - x) k)|
    exact_mod_cast h2

theorem finite_bound {N C} (hC : Valid C) (hN : 2 ≤ N) {L : ℝ} (L0 : 0 ≤ L) {ψ} (hψ : IsState N ψ)
    (hs : Function.support ψ ⊆ arrangements N L) :
    C.t ^ 2 * (C.k2 * (N * C.μ - C.k2 / (4 * Real.pi) * C.Λ * (C.t * L + 2 * C.ℓ + 1) ^ 3)) ≤ kinetic ψ := by
  have t1 := hC.t1; have t0 : 0 < C.t := by linarith
  --> t1 : 1 < C.t
  have k0 := hC.k0
  --> k0 : 0 < C.k2
  have Λ0 : 0 < C.Λ := by obtain ⟨M, a, b⟩ := hC.D1; /-> M : ℝ;  a : M < C.Λ;  b : ∀ (s : ℝ), C.D s ≤ M -/ linarith [b 0, hC.D0 0]
  obtain ⟨ε, hg, hd, hc, e1, e2⟩ := ((good hC.t1 hC.s0 hC.s1).and ((dyn hC (7 / 4 * (C.t * L + 2 * C.ℓ + 1))).and
    (hC.cls.and ((ev_small 4 one_pos).and (ev_small 4 (sub_pos.2 t1)))))).exists
  --> ε : ℝ;  hg : Good C.t C.s0 ε fun n => GG n / ε;  hd : Dyn C (7 / 4 * (C.t * L + 2 * C.ℓ + 1)) ε
  --> hc : Classes C ε;  e1 : ε * 4 < 1;  e2 : ε * 4 < C.t - 1
  have e0 := hg.e0
  --> e0 : 0 < ε
  obtain ⟨B, B1, B2, B3⟩ := exists_box e0 e1 (mul_nonneg t0.le L0) hC.l0.le
  --> B : Finset Z3;  B1 : ε ^ 3 * ↑(#B) ≤ (C.t * L + 2 * C.ℓ + 1) ^ 3
  --> B2 : ∀ z ∈ B, ∀ x ∈ B, ε * nr (z - x) ≤ 7 / 4 * (C.t * L + 2 * C.ℓ + 1)
  --> B3 : ∀ (x : Z3), (∀ (k : Fin 3), 0 ≤ x k ∧ ε * ↑(x k) ≤ C.t * L) → ∀ z ∉ B, C.ℓ ≤ ε * nr (z - x)
  obtain ⟨a, a0, ha⟩ : ∃ a, 0 < a ∧ ε = C.t * a := ⟨ε / C.t, by positivity, by field_simp⟩
  let k (X : Fin N → Space) i := fl a (X i)
  let Φ i X := phi C ε B (k X) (univ.erase i) (k X i)
  let v (i : Fin N) (d : Fin 3) : Fin N → Space := Pi.single i (EuclideanSpace.single d 1)
  have shift i d X (c : ℤ) : Φ i (X + (c * a) • v i d) = phi C ε B (k X) (univ.erase i) (k X i + c • ee d) := by
    have h1 : ∀ j ∈ univ.erase i, k (X + (c * a) • v i d) j = k X j := fun j hj => by
      --> j : Fin N;  hj : j ∈ univ.erase i  ⊢ k (X + (↑c * a) • v i d) j = k X j
      simp [k, v, (mem_erase.1 hj).1]
    have h2 : k (X + (c * a) • v i d) i = k X i + c • ee d := by
      ext m; /-> m : Fin 3  ⊢ k (X + (↑c * a) • v i d) i m = (k X i + c • ee d) m -/ by_cases h : m = d <;> simp [k, v, fl, ee, h, add_div, a0.ne']
    simp only [Φ, h2]
    --> ⊢ phi C ε B (k (X + (↑c * a) • v i d)) (univ.erase i) (k X i + c • ee d) = …
    generalize k (X + (c * a) • v i d) = k' at *
    --> k' : Fin N → Z3;  h1 : ∀ j ∈ univ.erase i, k' j = k X j;  h2 : k' i = k X i + c • ee d
    --> ⊢ phi C ε B k' (univ.erase i) (k X i + c • ee d) = phi C ε B (k X) (univ.erase i) (k X i + c • ee d)
    have h3 : Om ε B k' (univ.erase i) = Om ε B (k X) (univ.erase i) :=
      filter_congr fun y _ => forall₂_congr fun j hj => by rw [h1 j hj]
    have h4 y : (univ.erase i).fold max 0 (fun j => C.Pen (ε * nr (y - k' j))) =
        (univ.erase i).fold max 0 fun j => C.Pen (ε * nr (y - k X j)) := fold_congr fun j hj => by rw [h1 j hj]
    simp only [phi, src, h3, h4]
  have pic i d := picone (Φ := Φ i) hψ.1 hψ.2.1 hC.e0 hC.e1
    ((measurable_of_countable fun k : Fin N → Z3 => phi C ε B k (univ.erase i) (k i)).comp
      (show Measurable k by simp only [k]; /-> ⊢ Measurable fun X i => fl a (X i) -/ fun_prop))
    (fun X => Gr_nonneg (fun n _ => by have := src_pos hC ε B (k X) (univ.erase i) n; positivity) _) (a • v i d)
  --> pic : ∀ (i : Fin N) (d : Fin 3), Integrable (fun x => (2 - wt C.e (Φ i x) (Φ i (x + a • v i d)) - wt C.e (Φ i x) (Φ i (x - a • v i d))) * ψ x ^ 2) volume ∧ ∫ (x : Fin N → Space), (2 - wt C.e (Φ i x) (Φ i (x + a • v i d)) - wt C.e (Φ i x) (Φ i (x - a • v i d))) * ψ x ^ 2 ≤ ∫ (x : Fin N → Space), (fderiv ℝ ψ x) (a • v i d) ^ 2
  have kin : a ^ 2 * kinetic ψ = ∑ i, ∑ d, ∫ x, fderiv ℝ ψ x (a • v i d) ^ 2 := by
    have I h := int_sq ((hψ.1.continuous_fderiv (by simp)).clm_apply continuous_const) (hψ.2.1.fderiv_apply ℝ h)
    --> I : ∀ (h : Fin N → Space), Integrable (fun x => (fderiv ℝ ψ x) h ^ 2) volume
    simp only [map_smul, smul_eq_mul, mul_pow, integral_const_mul, ← mul_sum]
    --> ⊢ a ^ 2 * kinetic ψ = a ^ 2 * ∑ i, ∑ i_1, ∫ (a : Fin N → Space), (fderiv ℝ ψ a) (v i i_1) ^ 2
    rw [kinetic, integral_finsetSum _ fun i _ => integrable_finsetSum _ fun d _ => I _]
    --> ⊢ a ^ 2 * ∑ i, ∫ (a : Fin N → Space), ∑ i_1, (fderiv ℝ ψ a) (Pi.single i (EuclideanSpace.single i_1 1)) ^ 2 = …
    congr 1; /-> ⊢ ∑ i, ∫ (a : Fin N → Space), ∑ i_1, (fderiv ℝ ψ a) (Pi.single i (EuclideanSpace.single i_1 1)) ^ 2 = ∑ i, ∑ i_1, ∫ (a : Fin N → Space), (fderiv ℝ ψ a) (v i i_1) ^ 2 -/ exact sum_congr rfl fun i _ => integral_finsetSum _ fun d _ => I _
  refine le_of_mul_le_mul_left ?_ (sq_pos_of_pos a0)
  --> ⊢ a ^ 2 * (C.t ^ 2 * …) ≤ a ^ 2 * kinetic ψ
  rw [kin]
  --> ⊢ … ≤ ∑ i, ∑ d, ∫ (x : Fin N → Space), (fderiv ℝ ψ x) (a • v i d) ^ 2
  refine le_trans ?_ (sum_le_sum fun i _ => (integral_finsetSum _ fun d _ => (pic i d).1).le.trans
    (sum_le_sum fun d _ => (pic i d).2))
  --> ⊢ … ≤ ∑ i, ∫ (a_1 : Fin N → Space), ∑ i_1, (2 - wt C.e (Φ i a_1) (Φ i (a_1 + a • v i i_1)) - wt C.e (Φ i a_1) (Φ i (a_1 - a • v i i_1))) * ψ a_1 ^ 2
  have I i (_ : i ∈ univ) := integrable_finsetSum univ fun d _ => (pic i d).1
  --> I : ∀ i ∈ univ, Integrable (fun a_1 => ∑ i_1, (2 - wt C.e (Φ i a_1) (Φ i (a_1 + a • v i i_1)) - wt C.e (Φ i a_1) (Φ i (a_1 - a • v i i_1))) * ψ a_1 ^ 2) volume
  rw [← integral_finsetSum _ I]
  --> ⊢ … ≤ ∫ (a_1 : Fin N → Space), ∑ i, …
  refine le_trans ?_ (integral_mono ((int_sq hψ.1.continuous hψ.2.1).const_mul
    (ε ^ 2 * C.k2 * (N * C.μ - ε ^ 3 / (4 * Real.pi) * C.k2 * (B.card * C.Λ)))) (integrable_finsetSum _ I) fun X => ?_)
  --> ⊢ … ≤ ∫ (x : Fin N → Space), ε ^ 2 * C.k2 * (↑N * C.μ - ε ^ 3 / (4 * Real.pi) * C.k2 * (↑(#B) * C.Λ)) * ψ x ^ 2
  · rw [integral_const_mul, hψ.2.2.2]
    --> ⊢ a ^ 2 * (C.t ^ 2 * (C.k2 * (↑N * C.μ - C.k2 / (4 * Real.pi) * C.Λ * (C.t * L + 2 * C.ℓ + 1) ^ 3))) ≤ ε ^ 2 * C.k2 * (↑N * C.μ - ε ^ 3 / (4 * Real.pi) * C.k2 * (↑(#B) * C.Λ)) * 1
    rw [ha] at B1 ⊢
    --> B1 : (C.t * a) ^ 3 * ↑(#B) ≤ (C.t * L + 2 * C.ℓ + 1) ^ 3
    --> ⊢ … ≤ (C.t * a) ^ 2 * C.k2 * (↑N * C.μ - (C.t * a) ^ 3 / (4 * Real.pi) * C.k2 * (↑(#B) * C.Λ)) * 1
    linear_combination (C.t * a) ^ 2 * C.k2 ^ 2 * C.Λ / (4 * Real.pi) * B1
  --> X : Fin N → Space
  --> ⊢ ε ^ 2 * C.k2 * (↑N * C.μ - ε ^ 3 / (4 * Real.pi) * C.k2 * (↑(#B) * C.Λ)) * ψ X ^ 2 ≤ ∑ i, ∑ i_1, (2 - wt C.e (Φ i X) (Φ i (X + a • v i i_1)) - wt C.e (Φ i X) (Φ i (X - a • v i i_1))) * ψ X ^ 2
  by_cases hX : ψ X = 0
  --> hX : ψ X = 0
  · simp [hX]
  --> hX : ¬ψ X = 0
  obtain ⟨X1, X2⟩ := hs hX
  --> X1 : ∀ (i : Fin N) (k : Fin 3), (X i).ofLp k ∈ Set.Icc 0 L
  --> X2 : ∀ (i j : Fin N), i ≠ j → 1 ≤ ‖X i - X j‖
  simp only [← sum_mul]
  --> ⊢ … ≤ (∑ i, ∑ i_1, …) * ψ X ^ 2
  refine mul_le_mul_of_nonneg_right ((lattice_bound hC hg hd hc hN B (k X) B2 (fun i => B3 _ fun d => ?_)
    fun i j hij => ?_).trans (sum_le_sum fun i _ => sum_le_sum fun d _ => ?_)) (sq_nonneg _)
  --> i : Fin N;  d : Fin 3  ⊢ 0 ≤ k X i d ∧ ε * ↑(k X i d) ≤ C.t * L
  · refine ⟨Int.floor_nonneg.2 (div_nonneg (X1 i d).1 a0.le), ?_⟩
    --> ⊢ ε * ↑(k X i d) ≤ C.t * L
    simp only [k, fl, ha]
    --> ⊢ C.t * a * ↑⌊(X i).ofLp d / a⌋ ≤ C.t * L
    linear_combination C.t * Int.sub_floor_div_mul_nonneg (X i d) a0 + C.t * (X1 i d).2
  --> i j : Fin N;  hij : i ≠ j  ⊢ 1 < ε * nr (k X i - k X j)
  · have : X i - X j = a • emb (k X i - k X j) - (a • emb (fl a (X i)) - X i) + (a • emb (fl a (X j)) - X j) := by
      simp only [k, map_sub]; /-> ⊢ X i - X j = a • (emb (fl a (X i)) - emb (fl a (X j))) - (a • emb (fl a (X i)) - X i) + (a • emb (fl a (X j)) - X j) -/ module
    have h := X2 i j hij
    --> h : 1 ≤ ‖X i - X j‖
    grw [this, norm_add_le, norm_sub_le, fl_near a0, fl_near a0, norm_emb a0] at h
    --> h : 1 ≤ a * nr (k X i - k X j) + 2 * a + 2 * a
    rw [ha] at e2 ⊢
    --> e2 : C.t * a * 4 < C.t - 1  ⊢ 1 < C.t * a * nr (k X i - k X j)
    linear_combination C.t * h + e2
  --> i : Fin N;  x✝¹ : i ∈ univ;  d : Fin 3;  x✝ : d ∈ univ
  --> ⊢ 2 - wt C.e (phi C ε B (k X) (univ.erase i) (k X i)) (phi C ε B (k X) (univ.erase i) (k X i + ee d)) - wt C.e (phi C ε B (k X) (univ.erase i) (k X i)) (phi C ε B (k X) (univ.erase i) (k X i - ee d)) ≤ 2 - wt C.e (Φ i X) (Φ i (X + a • v i d)) - wt C.e (Φ i X) (Φ i (X - a • v i d))
  · have p := shift i d X 1; have q := shift i d X (-1)
    --> p : Φ i (X + (↑1 * a) • v i d) = phi C ε B (k X) (univ.erase i) (k X i + 1 • ee d)
    --> q : Φ i (X + (↑(-1) * a) • v i d) = phi C ε B (k X) (univ.erase i) (k X i + -1 • ee d)
    simp only [Int.cast_neg, Int.cast_one, one_mul, one_smul, neg_mul, neg_smul, ← sub_eq_add_neg] at p q
    --> p : Φ i (X + a • v i d) = phi C ε B (k X) (univ.erase i) (k X i + ee d)
    --> q : Φ i (X - a • v i d) = phi C ε B (k X) (univ.erase i) (k X i - ee d)
    rw [p, q]

theorem claim_of_valid {C b} (hC : Valid C) (hk : C.k2 = 4 * Real.pi * density) (hb : b ≤ C.μ - C.Λ * C.t ^ 6) :
    Claim b := by
  have t1 := hC.t1; have t0 : 0 < C.t := by linarith
  --> t1 : 1 < C.t
  have k0 := hC.k0
  --> k0 : 0 < C.k2
  have Λ0 : 0 < C.Λ := by obtain ⟨M, a, b⟩ := hC.D1; /-> hb : b✝ ≤ C.μ - C.Λ * C.t ^ 6;  M : ℝ;  a : M < C.Λ;  b : ∀ (s : ℝ), C.D s ≤ M -/ linarith [b 0, hC.D0 0]
  have d0 : 0 < density := pos_of_mul_pos_right (hk ▸ k0) (by positivity)
  filter_upwards [eventually_ge_atTop 2, ((tendsto_rpow_atTop (y := 1 / 3) (by norm_num)).comp
    (tendsto_natCast_atTop_atTop.atTop_div_const d0)).eventually_ge_atTop ((2 * C.ℓ + 1) / (C.t ^ 2 - C.t))]
    with N hN hL ψ hψ hs
  --> N : ℕ;  hN : 2 ≤ N
  --> hL : (2 * C.ℓ + 1) / (C.t ^ 2 - C.t) ≤ ((fun x => x ^ (1 / 3)) ∘ fun x => ↑x / density) N
  --> ψ : (Fin N → Space) → ℝ;  hψ : IsState N ψ
  --> hs : Function.support ψ ⊆ arrangements N ((↑N / density) ^ (1 / 3))
  --> ⊢ ↑N * (4 * Real.pi * density) * b ≤ kinetic ψ
  have h := finite_bound hC hN (by positivity) hψ hs
  --> h : C.t ^ 2 * (C.k2 * (↑N * C.μ - C.k2 / (4 * Real.pi) * C.Λ * (C.t * (↑N / density) ^ (1 / 3) + 2 * C.ℓ + 1) ^ 3)) ≤ kinetic ψ
  have L0 : 0 ≤ ((N : ℝ) / density) ^ (1 / 3 : ℝ) := by positivity
  have L3 : (((N : ℝ) / density) ^ (1 / 3 : ℝ)) ^ 3 = N / density := by
    rw [← Real.rpow_natCast, ← Real.rpow_mul (by positivity)]; /-> ⊢ (↑N / density) ^ (1 / 3 * ↑3) = ↑N / density -/ norm_num
  simp only [Function.comp] at hL
  --> hL : (2 * C.ℓ + 1) / (C.t ^ 2 - C.t) ≤ (↑N / density) ^ (1 / 3)
  generalize ((N : ℝ) / density) ^ (1 / 3 : ℝ) = L at *
  --> L : ℝ;  hL : (2 * C.ℓ + 1) / (C.t ^ 2 - C.t) ≤ L;  hs : Function.support ψ ⊆ arrangements N L
  --> h : C.t ^ 2 * (C.k2 * (↑N * C.μ - C.k2 / (4 * Real.pi) * C.Λ * (C.t * L + 2 * C.ℓ + 1) ^ 3)) ≤ kinetic ψ
  --> L0 : 0 ≤ L;  L3 : L ^ 3 = ↑N / density
  rw [div_le_iff₀ (by nlinarith)] at hL
  --> hL : 2 * C.ℓ + 1 ≤ L * (C.t ^ 2 - C.t)
  have K0 : 0 ≤ kinetic ψ := integral_nonneg fun x => by positivity
  have l0 := hC.l0
  --> l0 : 0 < C.ℓ
  have h1 : (C.t * L + 2 * C.ℓ + 1) ^ 3 ≤ (C.t ^ 2 * L) ^ 3 := by gcongr ?_ ^ 3; /-> ⊢ C.t * L + 2 * C.ℓ + 1 ≤ C.t ^ 2 * L -/ linarith
  refine le_trans ?_ (le_of_mul_le_mul_left (h.trans (le_mul_of_one_le_left K0 (by nlinarith))) (by positivity))
  --> ⊢ ↑N * (4 * Real.pi * density) * b ≤ C.k2 * (↑N * C.μ - C.k2 / (4 * Real.pi) * C.Λ * (C.t * L + 2 * C.ℓ + 1) ^ 3)
  grw [h1, hb, mul_pow, L3, hk]
  --> ⊢ ↑N * (4 * Real.pi * density) * (C.μ - C.Λ * C.t ^ 6) ≤ 4 * Real.pi * density * (↑N * C.μ - 4 * Real.pi * density / (4 * Real.pi) * C.Λ * ((C.t ^ 2) ^ 3 * (↑N / density)))
  apply le_of_eq; /-> ⊢ ↑N * (4 * Real.pi * density) * (C.μ - C.Λ * C.t ^ 6) = 4 * Real.pi * density * (↑N * C.μ - 4 * Real.pi * density / (4 * Real.pi) * C.Λ * ((C.t ^ 2) ^ 3 * (↑N / density))) -/ field_simp

/-! ## Step functions -/

lemma exists_cell (s : ℕ → ℝ) {r} (h0 : s 0 ≤ r) (n) : (∃ j < n, s j ≤ r ∧ r < s (j + 1)) ∨ s n ≤ r := by
  induction n with
  | zero => exact .inr h0
  | succ n ih =>
    rcases ih with ⟨j, a, b⟩ | h
    · exact .inl ⟨j, by omega, b⟩
    · exact (lt_or_ge r (s (n + 1))).imp_left fun h' => ⟨n, by omega, h, h'⟩

def step (s : ℕ → ℝ) (n : ℕ) (a : ℕ → ℝ) (r : ℝ) : ℝ := ∑ j ∈ range n, a j * ind (s j) (s (j + 1)) r

lemma grid_mono {s : ℕ → ℝ} {n} (h : ∀ j < n, s j < s (j + 1)) {i j} (hij : i ≤ j) (hj : j ≤ n) : s i ≤ s j := by
  induction j, hij using Nat.le_induction with
  | base => rfl
  | succ j _ ih => exact (ih (by omega)).trans (h j hj).le

lemma step_in {s : ℕ → ℝ} {n} (h : ∀ j < n, s j < s (j + 1)) {j r} (hj : j < n) (hr : s j ≤ r ∧ r < s (j + 1)) (a) :
    step s n a r = a j := by
  rw [step, sum_eq_single_of_mem j (mem_range.2 hj), ind, if_pos hr, mul_one]
  --> ⊢ ∀ b ∈ range n, b ≠ j → a b * ind (s b) (s (b + 1)) r = 0
  intro i hi hij
  --> i : ℕ;  hi : i ∈ range n;  hij : i ≠ j  ⊢ a i * ind (s i) (s (i + 1)) r = 0
  rw [mem_range] at hi
  --> hi : i < n
  rw [ind, if_neg, mul_zero]; intro h'
  --> h' : s i ≤ r ∧ r < s (i + 1)  ⊢ False
  rcases hij.lt_or_gt with l | l <;> linarith [grid_mono h (Nat.add_one_le_of_lt l) (by omega)]

lemma step_cases {s : ℕ → ℝ} {n} (h : ∀ j < n, s j < s (j + 1)) (r) :
    (∃ j < n, s j ≤ r ∧ r < s (j + 1) ∧ ∀ a, step s n a r = a j) ∨ (r < s 0 ∨ s n ≤ r) ∧ ∀ a, step s n a r = 0 := by
  by_cases H : ∃ j < n, s j ≤ r ∧ r < s (j + 1)
  --> H : ∃ j < n, s j ≤ r ∧ r < s (j + 1)
  · obtain ⟨j, a, b⟩ := H; /-> j : ℕ;  a : j < n;  b : s j ≤ r ∧ r < s (j + 1) -/ exact .inl ⟨j, a, b.1, b.2, step_in h a b⟩
  --> H : ¬∃ j < n, s j ≤ r ∧ r < s (j + 1)
  · refine .inr ⟨(lt_or_ge r (s 0)).imp_right fun h0 => (exists_cell s h0 n).resolve_left H, fun a => sum_eq_zero fun j hj => ?_⟩
    --> a : ℕ → ℝ;  j : ℕ;  hj : j ∈ range n  ⊢ a j * ind (s j) (s (j + 1)) r = 0
    rw [ind, if_neg fun h' => H ⟨j, mem_range.1 hj, h'⟩, mul_zero]

lemma step_succ (s n a) : step s (n + 1) a = fun r => step s n a r + a n * ind (s n) (s (n + 1)) r := by
  ext r; /-> r : ℝ  ⊢ step s (n + 1) a r = step s n a r + a n * ind (s n) (s (n + 1)) r -/ exact sum_range_succ _ _
lemma step_mul (s n a c r) : c * step s n a r = step s n (fun j => c * a j) r := by simp [step, mul_sum, mul_assoc]

lemma step_mass {s a : ℕ → ℝ} {t : ℝ} (t1 : 1 < t) (n) (h : ∀ j < n, s j < s (j + 1) ∧ 0 ≤ a j ∧ (1 ≤ s j ∨ a j = 0)) :
    Mass (step s n a) (∑ j ∈ range n, a j * (t * ((s (j + 1) ^ 3 - s j ^ 3) / 3))) := by
  induction n with
  --> h : ∀ j < 0, s j < s (j + 1) ∧ 0 ≤ a j ∧ (1 ≤ s j ∨ a j = 0)
  --> ⊢ Mass (step s 0 a) (∑ j ∈ range 0, a j * (t * ((s (j + 1) ^ 3 - s j ^ 3) / 3)))
  | zero => simp [Mass, step]
  | succ n ih =>
    --> ih : (∀ j < n, s j < s (j + 1) ∧ 0 ≤ a j ∧ (1 ≤ s j ∨ a j = 0)) → Mass (step s n a) (∑ j ∈ range n, a j * (t * ((s (j + 1) ^ 3 - s j ^ 3) / 3)))
    --> h : ∀ j < n + 1, s j < s (j + 1) ∧ 0 ≤ a j ∧ (1 ≤ s j ∨ a j = 0)
    --> ⊢ Mass (step s (n + 1) a) (∑ j ∈ range (n + 1), a j * (t * ((s (j + 1) ^ 3 - s j ^ 3) / 3)))
    have ih := ih fun j hj => h j (by omega)
    --> ih : Mass (step s n a) (∑ j ∈ range n, a j * (t * ((s (j + 1) ^ 3 - s j ^ 3) / 3)))
    rw [step_succ, sum_range_succ]
    --> ⊢ Mass (fun r => step s n a r + a n * ind (s n) (s (n + 1)) r) (∑ x ∈ range n, a x * (t * ((s (x + 1) ^ 3 - s x ^ 3) / 3)) + a n * (t * ((s (n + 1) ^ 3 - s n ^ 3) / 3)))
    obtain ⟨h1, h2, h3 | h3⟩ := h n (by omega)
    --> h1 : s n < s (n + 1);  h2 : 0 ≤ a n;  h3 : 1 ≤ s n
    · have : s n ^ 3 < s (n + 1) ^ 3 := by gcongr
      exact ih.add h2 (mass_shell (by linarith) h1 (by nlinarith))
    --> h1 : s n < s (n + 1);  h2 : 0 ≤ a n;  h3 : a n = 0
    · simpa [h3] using ih

lemma step_sup {s a : ℕ → ℝ} {t : ℝ} (t1 : 1 < t) (n) (h : ∀ j < n, s j < s (j + 1) ∧ 0 ≤ a j ∧ (1 ≤ s j ∨ a j = 0)) :
    ∃ W, Sup W (step s n a) ∧ ∀ m ≤ n, ∀ r, (∀ j < m, s (j + 1) ≤ r) →
      ∑ j ∈ range m, a j * ((s (j + 1) ^ 3 - s j ^ 3) / 3 / t * (1 / s (j + 1) - 1 / r)) ≤ W r := by
  induction n with
  | zero =>
    --> h : ∀ j < 0, s j < s (j + 1) ∧ 0 ≤ a j ∧ (1 ≤ s j ∨ a j = 0)  ⊢ ∃ W, Sup W (step s 0 a) ∧ ∀ m ≤ 0, …
    refine ⟨fun _ => 0, ⟨rfl, fun R η hη => .of_forall fun ε n _ => ?_⟩, by simp⟩
    --> R η : ℝ;  hη : η > 0;  ε : ℝ;  n : Z3;  x✝ : ε * nr n ≤ R
    --> ⊢ -Lp (fun n => (fun x => 0) (ε * nr n)) n ≤ ε ^ 2 * (step s 0 a (ε * nr n) + η)
    simp [Lp_const, step]; /-> ⊢ 0 ≤ ε ^ 2 * η -/ positivity
  | succ n ih =>
    --> ih : (∀ j < n, s j < s (j + 1) ∧ 0 ≤ a j ∧ (1 ≤ s j ∨ a j = 0)) → ∃ W, Sup W (step s n a) ∧ ∀ m ≤ n, ∀ (r : ℝ), (∀ j < m, s (j + 1) ≤ r) → ∑ j ∈ range m, a j * ((s (j + 1) ^ 3 - s j ^ 3) / 3 / t * (1 / s (j + 1) - 1 / r)) ≤ W r
    --> h : ∀ j < n + 1, s j < s (j + 1) ∧ 0 ≤ a j ∧ (1 ≤ s j ∨ a j = 0)
    --> ⊢ ∃ W, Sup W (step s (n + 1) a) ∧ ∀ m ≤ n + 1, …
    obtain ⟨W, w1, w2⟩ := ih fun j hj => h j (by omega)
    --> W : ℝ → ℝ;  w1 : Sup W (step s n a)
    --> w2 : ∀ m ≤ n, ∀ (r : ℝ), (∀ j < m, s (j + 1) ≤ r) → ∑ j ∈ range m, a j * ((s (j + 1) ^ 3 - s j ^ 3) / 3 / t * (1 / s (j + 1) - 1 / r)) ≤ W r
    rw [step_succ]
    --> ⊢ ∃ W, (Sup W fun r => step s n a r + a n * ind (s n) (s (n + 1)) r) ∧ …
    obtain ⟨h1, h2, h3 | h3⟩ := h n (by omega)
    --> h1 : s n < s (n + 1);  h2 : 0 ≤ a n;  h3 : 1 ≤ s n
    · have : s n ^ 3 < s (n + 1) ^ 3 := by gcongr
      obtain ⟨V, v1, v2, v3⟩ := sup_shell (by linarith) h1 (div_lt_self (by linarith) t1)
      --> V : ℝ → ℝ;  v1 : Sup V (ind (s n) (s (n + 1)));  v2 : ∀ (s : ℝ), 0 ≤ V s
      --> v3 : ∀ (s_1 : ℝ), s (n + 1) ≤ s_1 → (s (n + 1) ^ 3 - s n ^ 3) / 3 / t * (1 / s (n + 1) - 1 / s_1) ≤ V s_1
      refine ⟨_, w1.add h2 v1, fun m hm r hr => ?_⟩
      --> m : ℕ;  hm : m ≤ n + 1;  r : ℝ;  hr : ∀ j < m, s (j + 1) ≤ r
      --> ⊢ ∑ j ∈ range m, a j * ((s (j + 1) ^ 3 - s j ^ 3) / 3 / t * (1 / s (j + 1) - 1 / r)) ≤ W r + a n * V r
      rcases Nat.of_le_succ hm with hm | rfl
      --> hm : m ≤ n
      · exact (w2 m hm r hr).trans (le_add_of_nonneg_right (mul_nonneg h2 (v2 r)))
      --> hm : n.succ ≤ n + 1;  hr : ∀ j < n.succ, s (j + 1) ≤ r
      --> ⊢ ∑ j ∈ range n.succ, a j * ((s (j + 1) ^ 3 - s j ^ 3) / 3 / t * (1 / s (j + 1) - 1 / r)) ≤ W r + a n * V r
      · rw [sum_range_succ]
        --> ⊢ ∑ x ∈ range n, a x * ((s (x + 1) ^ 3 - s x ^ 3) / 3 / t * (1 / s (x + 1) - 1 / r)) + a n * ((s (n + 1) ^ 3 - s n ^ 3) / 3 / t * (1 / s (n + 1) - 1 / r)) ≤ W r + a n * V r
        exact add_le_add (w2 n le_rfl r fun j hj => hr j (by omega)) (mul_le_mul_of_nonneg_left (v3 r (hr n (by omega))) h2)
    --> h1 : s n < s (n + 1);  h2 : 0 ≤ a n;  h3 : a n = 0
    · refine ⟨W, by simpa [h3] using w1, fun m hm r hr => ?_⟩
      --> m : ℕ;  hm : m ≤ n + 1;  r : ℝ;  hr : ∀ j < m, s (j + 1) ≤ r
      rcases Nat.of_le_succ hm with hm | rfl
      --> hm : m ≤ n
      · exact w2 m hm r hr
      --> hm : n.succ ≤ n + 1;  hr : ∀ j < n.succ, s (j + 1) ≤ r
      --> ⊢ ∑ j ∈ range n.succ, a j * ((s (j + 1) ^ 3 - s j ^ 3) / 3 / t * (1 / s (j + 1) - 1 / r)) ≤ W r
      · rw [sum_range_succ, h3, zero_mul, add_zero]; /-> ⊢ ∑ x ∈ range n, a x * ((s (x + 1) ^ 3 - s x ^ 3) / 3 / t * (1 / s (x + 1) - 1 / r)) ≤ W r -/ exact w2 n le_rfl r fun j hj => hr j (by omega)

lemma convex_ends {a u v x y p M : ℝ} (hu : 0 ≤ u) (h1 : x ≤ p) (h2 : p ≤ y)
    (hx : a * x - (1 - x) * (u * x - v) ≤ M) (hy : a * y - (1 - y) * (u * y - v) ≤ M) :
    a * p - (1 - p) * (u * p - v) ≤ M := by
  rcases le_total 0 (a - u - v + 2 * u * p) with h | h
  --> h : 0 ≤ a - u - v + 2 * u * p
  · linarith [mul_nonneg h (sub_nonneg.2 h2), mul_nonneg hu (sq_nonneg (y - p))]
  --> h : a - u - v + 2 * u * p ≤ 0
  · linarith [mul_nonneg (neg_nonneg.2 h) (sub_nonneg.2 h1), mul_nonneg hu (sq_nonneg (x - p))]

lemma quad_le {b g Q : ℝ} (hg : 0 < g) (hQ : 0 ≤ Q) : Q * b - Q ^ 2 * g ≤ max 0 b ^ 2 / (4 * g) := by
  rw [le_div_iff₀ (by positivity)]
  --> ⊢ (Q * b - Q ^ 2 * g) * (4 * g) ≤ max 0 b ^ 2
  linear_combination sq_nonneg (max 0 b - 2 * g * Q) + 4 * g * Q * le_max_right 0 b

lemma closed_cell (s : ℕ → ℝ) {r n} (hn : 0 < n) (h0 : s 0 ≤ r) (h1 : r ≤ s n) : ∃ j < n, s j ≤ r ∧ r ≤ s (j + 1) := by
  obtain ⟨m, rfl⟩ := Nat.exists_eq_succ_of_ne_zero hn.ne'
  rcases exists_cell s h0 m with ⟨j, a, b, c⟩ | h
  exacts [⟨j, by omega, b, c.le⟩, ⟨m, by omega, h, h1⟩]

lemma hinge_ends {A η k u v a b p M : ℝ} (hu : 0 ≤ u) (hη : 0 ≤ η) (h1 : a ≤ p) (h2 : p ≤ b)
    (H : ∀ x, x = a ∨ x = b ∨ x = max a (min b k) → A * x - max 0 (η * (x - k)) - (1 - x) * (u * x + v) ≤ M) :
    A * p - max 0 (η * (p - k)) - (1 - p) * (u * p + v) ≤ M := by
  have lo {x} (h : x ≤ k) : max 0 (η * (x - k)) = 0 := max_eq_left (by nlinarith)
  have hi {x} (h : k ≤ x) : max 0 (η * (x - k)) = η * (x - k) := max_eq_right (by nlinarith)
  rcases le_total p k with h | h
  --> h : p ≤ k
  · have x1 := H a (.inl rfl)
    --> x1 : A * a - max 0 (η * (a - k)) - (1 - a) * (u * a + v) ≤ M
    have x2 := H (min b k) (by grind)
    --> x2 : A * min b k - max 0 (η * (min b k - k)) - (1 - min b k) * (u * min b k + v) ≤ M
    rw [lo (by grind)] at x1 x2 ⊢
    --> x1 : A * a - 0 - (1 - a) * (u * a + v) ≤ M
    --> x2 : A * min b k - 0 - (1 - min b k) * (u * min b k + v) ≤ M  ⊢ A * p - 0 - (1 - p) * (u * p + v) ≤ M
    linarith [convex_ends (a := A) (v := -v) (M := M) hu h1 (le_min h2 h) (by linarith) (by linarith)]
  --> h : k ≤ p
  · have x1 := H b (by simp)
    --> x1 : A * b - max 0 (η * (b - k)) - (1 - b) * (u * b + v) ≤ M
    have x2 := H (max a k) (by grind)
    --> x2 : A * max a k - max 0 (η * (max a k - k)) - (1 - max a k) * (u * max a k + v) ≤ M
    rw [hi (by grind)] at x1 x2 ⊢
    --> x1 : A * b - η * (b - k) - (1 - b) * (u * b + v) ≤ M
    --> x2 : A * max a k - η * (max a k - k) - (1 - max a k) * (u * max a k + v) ≤ M
    --> ⊢ A * p - η * (p - k) - (1 - p) * (u * p + v) ≤ M
    linarith [convex_ends (a := A - η) (v := -v) (M := M - η * k) hu (max_le h1 h) h2 (by linarith) (by linarith)]

/-- A signed sum of convex functions is close to its chord. -/
lemma convex_sum {a b x : ℝ} (T : Finset ℕ) (c : ℕ → ℝ) (f : ℕ → ℝ → ℝ) (h1 : a ≤ x) (h2 : x ≤ b)
    (hf : ∀ k ∈ T, ConvexOn ℝ (Set.Icc a b) (f k)) :
    min (∑ k ∈ T, c k * f k a) (∑ k ∈ T, c k * f k b) - ∑ k ∈ T, |c k| * (f k a + f k b - 2 * f k ((a + b) / 2)) ≤ ∑ k ∈ T, c k * f k x ∧
    ∑ k ∈ T, c k * f k x ≤ max (∑ k ∈ T, c k * f k a) (∑ k ∈ T, c k * f k b) + ∑ k ∈ T, |c k| * (f k a + f k b - 2 * f k ((a + b) / 2)) := by
  have ab := h1.trans h2
  --> ab : a ≤ b
  obtain ⟨p, q, p0, q0, pq, e⟩ := (Convex.mem_Icc ab).1 ⟨h1, h2⟩
  --> p q : ℝ;  p0 : 0 ≤ p;  q0 : 0 ≤ q;  pq : p + q = 1;  e : p * a + q * b = x
  obtain rfl : p = 1 - q := by linarith
  have key : |∑ k ∈ T, c k * f k x - ((1 - q) * ∑ k ∈ T, c k * f k a + q * ∑ k ∈ T, c k * f k b)| ≤
      ∑ k ∈ T, |c k| * (f k a + f k b - 2 * f k ((a + b) / 2)) := by
    simp only [mul_sum, ← sum_add_distrib, ← sum_sub_distrib, mul_left_comm _ (c _), ← mul_add, ← mul_sub]
    --> ⊢ |∑ x_1 ∈ T, c x_1 * (f x_1 x - ((1 - q) * f x_1 a + q * f x_1 b))| ≤ …
    refine (abs_sum_le_sum_abs _ _).trans (sum_le_sum fun k hk => ?_)
    --> k : ℕ;  hk : k ∈ T
    --> ⊢ |c k * (f k x - ((1 - q) * f k a + q * f k b))| ≤ |c k| * (f k a + f k b - 2 * f k ((a + b) / 2))
    rw [abs_mul]; gcongr
    --> ⊢ |f k x - ((1 - q) * f k a + q * f k b)| ≤ f k a + f k b - 2 * f k ((a + b) / 2)
    have cv {y z w m} (hy : y ∈ Set.Icc a b) (hz : z ∈ Set.Icc a b) (w0 : 0 ≤ w) (w1 : w ≤ 1) (h : (1 - w) * y + w * z = m) :
        f k m ≤ (1 - w) * f k y + w * f k z := h ▸ (hf k hk).2 hy hz (sub_nonneg.2 w1) w0 (by ring)
    have c1 := cv ⟨le_rfl, ab⟩ ⟨ab, le_rfl⟩ q0 (by linarith) e
    --> c1 : f k x ≤ (1 - q) * f k a + q * f k b
    have c2 := cv (w := 1 / 2) (m := (a + b) / 2) ⟨le_rfl, ab⟩ ⟨ab, le_rfl⟩ (by linarith) (by linarith) (by ring)
    --> c2 : f k ((a + b) / 2) ≤ (1 - 1 / 2) * f k a + 1 / 2 * f k b
    have c3 {y w} (hy : y ∈ Set.Icc a b) (hw : 1 ≤ w) (h : (w - 1) * y + x = w * ((a + b) / 2)) :
        w * f k ((a + b) / 2) ≤ (w - 1) * f k y + f k x := by
      have w0 : 0 < w := by linarith
      grw [cv (w := 1 / w) (m := (a + b) / 2) hy ⟨h1, h2⟩ (by positivity) ((div_le_one w0).2 hw) (by field_simp; /-> ⊢ ((w - 1) * y + x) * 2 = w * (a + b) -/ linarith)]
      --> ⊢ w * ((1 - 1 / w) * f k y + 1 / w * f k x) ≤ (w - 1) * f k y + f k x
      apply le_of_eq; /-> ⊢ w * ((1 - 1 / w) * f k y + 1 / w * f k x) = (w - 1) * f k y + f k x -/ field_simp
    refine abs_le.2 ⟨?_, by linarith⟩
    --> ⊢ -(f k a + f k b - 2 * f k ((a + b) / 2)) ≤ f k x - ((1 - q) * f k a + q * f k b)
    rcases le_total q (1 / 2) with h | h
    --> h : q ≤ 1 / 2
    · linear_combination c3 (w := 2 * (1 - q)) ⟨ab, le_rfl⟩ (by linarith) (by linarith) + 2 * q * c2
    --> h : 1 / 2 ≤ q
    · linear_combination c3 (w := 2 * q) ⟨le_rfl, ab⟩ (by linarith) (by linarith) + 2 * mul_le_mul_of_nonneg_left c2 p0
  generalize ∑ k ∈ T, c k * f k a = u at *; generalize ∑ k ∈ T, c k * f k b = v at *
  --> u v : ℝ
  --> key : |∑ k ∈ T, c k * f k x - ((1 - q) * u + q * v)| ≤ ∑ k ∈ T, |c k| * (f k a + f k b - 2 * f k ((a + b) / 2))
  --> ⊢ min u v - … ≤ ∑ k ∈ T, c k * f k x ∧ ∑ k ∈ T, c k * f k x ≤ max u v + …
  rw [abs_le] at key
  --> key : -… ≤ ∑ k ∈ T, c k * f k x - ((1 - q) * u + q * v) ∧ ∑ k ∈ T, c k * f k x - ((1 - q) * u + q * v) ≤ ∑ k ∈ T, |c k| * (f k a + f k b - 2 * f k ((a + b) / 2))
  exact ⟨by linear_combination key.1 + mul_le_mul_of_nonneg_left (min_le_left u v) p0 + q * min_le_right u v,
    by linear_combination key.2 + mul_le_mul_of_nonneg_left (le_max_left u v) p0 + q * le_max_right u v⟩

lemma convex_inv {S : Set ℝ} {f : ℝ → ℝ} (h : ConcaveOn ℝ S f) (h0 : ∀ x ∈ S, 0 < f x) : ConvexOn ℝ S fun x => 1 / f x := by
  refine ⟨h.1, fun x hx y hy p q p0 q0 pq => ?_⟩
  --> x : ℝ;  hx : x ∈ S;  y : ℝ;  hy : y ∈ S;  p q : ℝ;  p0 : 0 ≤ p;  q0 : 0 ≤ q;  pq : p + q = 1
  --> ⊢ (fun x => 1 / f x) (p • x + q • y) ≤ p • (fun x => 1 / f x) x + q • (fun x => 1 / f x) y
  have c := convexOn_zpow (𝕜 := ℝ) (-1)
  --> c : ConvexOn ℝ (Set.Ioi 0) fun x => x ^ (-1)
  exact (one_div_le_one_div_of_le (c.1 (h0 x hx) (h0 y hy) p0 q0 pq) (h.2 hx hy p0 q0 pq)).trans
    (by simpa using c.2 (h0 x hx) (h0 y hy) p0 q0 pq)

lemma convex_axial {R a x y : ℝ} (hR : 1 ≤ R) (ha : |a| ≤ 0.9) (hx : -1 ≤ x) (hy : y ≤ 1) : ConvexOn ℝ (Set.Icc x y) (axial R a) := by
  have pos X (h : X ∈ Set.Icc x y) : 0 < R ^ 2 + a ^ 2 - 2 * R * a * X := by
    have : a * X ≤ |a| := by rcases abs_cases a with c | c <;> nlinarith [h.1, h.2]
    have R0 : 0 < R := by linarith
    linear_combination 2 * R * this + pow_pos (show 0 < R - |a| by linarith) 2 + sq_abs a
  refine convex_inv ⟨convex_Icc _ _, fun u hu v hv p q p0 q0 pq => ?_⟩ fun X h => Real.sqrt_pos.2 (pos X h)
  --> u : ℝ;  hu : u ∈ Set.Icc x y;  v : ℝ;  hv : v ∈ Set.Icc x y;  p q : ℝ;  p0 : 0 ≤ p;  q0 : 0 ≤ q
  --> pq : p + q = 1
  --> ⊢ p • (fun x => √(R ^ 2 + a ^ 2 - 2 * R * a * x)) u + q • (fun x => √(R ^ 2 + a ^ 2 - 2 * R * a * x)) v ≤ (fun x => √(R ^ 2 + a ^ 2 - 2 * R * a * x)) (p • u + q • v)
  refine (Real.strictConcaveOn_sqrt.concaveOn.2 (pos u hu).le (pos v hv).le p0 q0 pq).trans (Real.sqrt_le_sqrt ?_)
  --> ⊢ p • (R ^ 2 + a ^ 2 - 2 * R * a * u) + q • (R ^ 2 + a ^ 2 - 2 * R * a * v) ≤ R ^ 2 + a ^ 2 - 2 * R * a * (p • u + q • v)
  simp only [smul_eq_mul]; /-> ⊢ p * (R ^ 2 + a ^ 2 - 2 * R * a * u) + q * (R ^ 2 + a ^ 2 - 2 * R * a * v) ≤ R ^ 2 + a ^ 2 - 2 * R * a * (p * u + q * v) -/ linear_combination (R ^ 2 + a ^ 2) * pq

lemma convex_pole {a x y : ℝ} (h : a < x) : ConvexOn ℝ (Set.Icc x y) fun r => 1 / (r - a) :=
  convex_inv ((concaveOn_id (convex_Icc _ _)).sub (convexOn_const a (convex_Icc _ _))) fun r hr => by linarith [hr.1]

/-! ## The numerical facts give a certificate -/

open Numerics in
def blk (r : ℝ) : ℕ := ⌊step s n (fun j => (j / 32 : ℕ)) r⌋₊

open Numerics in
def cert : Par where
  k2 := k2
  μ := mu
  Λ := Lam
  t := t
  s0 := s0
  e := e
  Tm := Tm
  ℓ := ell
  D := step s n D
  A := step s n fun j => A j + Pen j
  W r := if s n ≤ r then W n else step s n W r
  Pen := step s n Pen
  ρc := step s n rc
  Km := Km
  K1 r := K1 (blk r)
  δ1 r := step s n (hinge (blk r))

open Numerics in
theorem cert_valid (F : Facts) : Valid cert := by
  obtain ⟨-, ⟨k0, e0, e1, T0, l0, M0, M1'⟩, ⟨sz, Lz, dz, dn, nc0, Ln, Pn⟩, F1, F2, F2', ⟨F3, F4⟩, ⟨nx0, nq0, G3, G4, G5, G6⟩, G7, F5, F6, F8, F9, F7, -⟩ := F
  --> k0 : 0 < k2;  e0 : 0 < e;  e1 : 2 * e < 1;  T0 : 0 ≤ Tm;  l0 : 0 < ell;  M0 : 0 ≤ Dmax
  --> M1' : Dmax < Lam;  sz : s 0 = 0;  Lz : L 0 = 0;  dz : d 0 = 0;  dn : 1 < d nd;  nc0 : 0 < nc
  --> Ln : L (nc - 1) ≤ L nc;  Pn : P (nc - 1) ≤ 0
  --> F1 : ∀ j < n, s j < s (j + 1) ∧ 0 ≤ D j ∧ D j ≤ Dmax ∧ 0 ≤ A j ∧ 0 ≤ Pen j ∧ (1 ≤ s j ∨ A j = 0 ∧ Pen j = 0)
  --> F2 : ∀ c < nc, L c ≤ ell ∧ (P c ≤ 0 ∨ L (c + 1) + 1 ≤ s n) ∧ ∀ j < n, s (j + 1) ≤ L c + 1 ∨ L (c + 1) + 1 ≤ s j ∨ P c ≤ Pen j
  --> F2' : ∀ c < nc, 0 ≤ Pm c ∧ ∀ j < n, s (j + 1) ≤ L c ∨ Pen j ≤ Pm c;  F3 : W n ≤ Tm * t
  --> F4 : ∀ j < n, W j ≤ Tm * (t - rc j / t);  nx0 : 0 < nx;  nq0 : 0 < nq;  G3 : X 0 = -1;  G4 : X nx = 1
  --> G5 : ∀ i < nx + 1, -1 ≤ X i ∧ X i ≤ 1;  G6 : ∀ k < nk, |pole k| ≤ 0.9
  --> G7 : ∀ m < nm, ∀ c < nc, tb m c 0 = 0 ∧ tb m c nq = 1 ∧ ∀ q < nq, ∀ i < nx, peak m c q c i ≤ 0 ∧ tau m c q + peak m c q 0 i ≤ sh m i
  --> F5 : ∀ j < n - 1, D (j + 1) ≤ D j
  --> F6 : ∀ j < n, A j = 0 ∨ 1 < s j ∧ 0 ≤ be j ∧ mi j < nm ∧ (∀ i < nx, al j + be j * sh (mi j) i ≤ reach j i) ∧ ∀ c < nc, ∀ q < nq, 0 ≤ al j + be j * tau (mi j) c q
  --> F8 : ∀ j < n, 0 ≤ eta j ∧ (1 ≤ s j ∨ eta j = 0);  F9 : ∀ b < n / 32 + 1, K1 b ≤ Km
  --> F7 : ∀ i < nd, ∀ c < nc, 0 ≤ lam c i ∧ 0 ≤ sg c i ∧ 0 ≤ d i ∧ (lam c i = 0 ∨ 0.6 ≤ L c) ∧ 2 * uu c i ≤ mm c i + Km ∧ worst c i 0 0 0 (W n) (K1 0) (s n) 0 ≤ (1 - 2 * e) * (Lam + P c) ∧ ∀ j < n, s (j + 1) ≤ L c ∨ worst c i (rho i j) (rho2 i j) (rc j) (W j) (K1 (j / 32)) (s j) (1 / s (j + 1)) ≤ (1 - 2 * e) * (Lam - D j + P c)
  have t1 : 1 < t := by norm_num [t]
  have t0 : 0 < t := by linarith
  have sm j (hj : j < n) := (F1 j hj).1
  --> sm : ∀ j < n, s j < s (j + 1)
  have A0 j (hj : j < n) := (F1 j hj).2.2.2.1
  --> A0 : ∀ j < n, 0 ≤ A j
  have Pen0 j (hj : j < n) := (F1 j hj).2.2.2.2.1
  --> Pen0 : ∀ j < n, 0 ≤ Pen j
  have low j (hj : j < n) := (F1 j hj).2.2.2.2.2
  --> low : ∀ j < n, 1 ≤ s j ∨ A j = 0 ∧ Pen j = 0
  have s00 j (hj : j ≤ n) : 0 ≤ s j := sz ▸ grid_mono sm (Nat.zero_le j) hj
  have cs := step_cases sm
  --> cs : ∀ (r : ℝ), (∃ j < n, s j ≤ r ∧ r < s (j + 1) ∧ ∀ (a : ℕ → ℝ), step s n a r = a j) ∨ (r < s 0 ∨ s n ≤ r) ∧ ∀ (a : ℕ → ℝ), step s n a r = 0
  have al' {a : ℕ → ℝ} (Q : ℝ → Prop) (h0 : Q 0) (h : ∀ j < n, Q (a j)) r : Q (step s n a r) := by
    rcases cs r with ⟨j, hj, -, -, e⟩ | ⟨-, e⟩ <;> rw [e]
    --> j : ℕ;  hj : j < n;  e : ∀ (a : ℕ → ℝ), step s n a r = a j  ⊢ Q (a j)
    exacts [h j hj, h0]
  have δ0 c j q : 0 ≤ delta c j q := by
    induction q with
    --> ⊢ 0 ≤ delta c j 0
    | zero => rw [delta]; /-> ⊢ 0 ≤ if 0 = 0 then 0 else if A j = 0 then 0 else max (delta c j (0 - 1)) (piece j (al j + be j * tau (mi j) c (0 - 1)) (offset c j (0 - 1)) (tb (mi j) c (0 - 1) * (t ^ 2 / s j)) (tb (mi j) c 0 * (t ^ 2 / s j))) -/ simp
    --> ih : 0 ≤ delta c j q  ⊢ 0 ≤ delta c j (q + 1)
    | succ q ih => rw [delta, if_neg (by omega)]; split_ifs; /-> h✝ : A j = 0  ⊢ 0 ≤ 0 -/ exacts [le_rfl, le_max_of_le_left ih]
  have one c (hc : c < nc) : OneC cert (hm c) (L c) (K c) (P c) := by
    have hm0 : 0 ≤ hm c := mul_nonneg k0.le (by linarith [(F2' c hc).1])
    intro x x0 x1
    --> x : ℝ;  x0 : 0 ≤ x;  x1 : x ≤ 1  ⊢ (long)
    obtain ⟨i, hi, d1, d2⟩ := (exists_cell d (dz ▸ x0) nd).resolve_right (by linarith)
    --> i : ℕ;  hi : i < nd;  d1 : d i ≤ x;  d2 : x < d (i + 1)  ⊢ (long)
    obtain ⟨a0, σ0, di, a1, au, a2, a3⟩ := F7 i hi c hc
    --> a0 : 0 ≤ lam c i;  σ0 : 0 ≤ sg c i;  di : 0 ≤ d i;  a1 : lam c i = 0 ∨ 0.6 ≤ L c
    --> au : 2 * uu c i ≤ mm c i + Km;  a2 : worst c i 0 0 0 (W n) (K1 0) (s n) 0 ≤ (1 - 2 * e) * (Lam + P c)
    --> a3 : ∀ j < n, s (j + 1) ≤ L c ∨ worst c i (rho i j) (rho2 i j) (rc j) (W j) (K1 (j / 32)) (s j) (1 / s (j + 1)) ≤ (1 - 2 * e) * (Lam - D j + P c)
    --> ⊢ (long)
    have md : x ≤ min 1 (d (i + 1)) := le_min x1 d2.le
    have md0 := x0.trans md
    --> md0 : 0 ≤ min 1 (d (i + 1))  ⊢ (long)
    have u0 : 0 ≤ uu c i := by unfold uu; /-> ⊢ 0 ≤ lam c i * (3.05 / max (L c) 0.6) -/ positivity
    have c0 : 0 ≤ share c i := by unfold share; /-> ⊢ 0 ≤ 1 / √(1 + 1 / max (L c) 0.6 ^ 2 + 2 * min 1 (d (i + 1)) / max (L c) 0.6) / t ^ 2 -/ positivity
    have G0 {r : ℝ} (r1 : r ≤ 1) : 0 < t - r / t := sub_pos.2 (((div_le_one t0).2 (r1.trans t1.le)).trans_lt t1)
    have ineq {r q w k g g' Z : ℝ} (r1 : r ≤ 1) (h2 : need c i (r / t) (q / t) w k g ≤ Z) (hg : g ≤ g') :
        Ineq cert (hm c) (sg c i) (mm c i) (lam c i) (uu c i) x q w k Z r (share c i * g') := fun Q T Q0 T0' T1 => by
      --> r q w k g g' Z : ℝ;  r1 : r ≤ 1;  h2 : need c i (r / t) (q / t) w k g ≤ Z;  hg : g ≤ g';  Q T : ℝ
      --> Q0 : 0 ≤ Q;  T0' : 0 ≤ T;  T1 : T ≤ cert.Tm
      --> ⊢ (mm c i - Q - T) * (hm c / 6 + Q * (cert.t - r / cert.t)) + uu c i * Q * (r / cert.t) - lam c i * ((x - cert.t + 1) * Q - 1.2 * hm c) - share c i * g' * Q + Q * (sg c i * (T * (cert.t - q / cert.t) + (cert.t - 1) - w) + cert.t * k) + cert.Km * (hm c / 6) ≤ Z
      simp only [need] at h2
      --> h2 : hm c * ((mm c i + Km) / 6 + 1.2 * lam c i) + max 0 (mm c i * (t - r / t) - hm c / 6 + Tm * max 0 (sg c i * (t - q / t) - (t - r / t)) + uu c i * (r / t) - lam c i * (d i - t + 1) + sg c i * (t - 1 - w) + t * k - share c i * g) ^ 2 / (4 * (t - r / t)) ≤ Z
      grw [← quad_le (G0 r1) Q0] at h2
      --> h2 : … + (Q * … - Q ^ 2 * (t - r / t)) ≤ Z
      have h3 : T * (sg c i * (t - q / t) - (t - r / t)) ≤ Tm * max 0 (sg c i * (t - q / t) - (t - r / t)) :=
        (mul_le_mul_of_nonneg_left (le_max_right _ _) T0').trans (mul_le_mul_of_nonneg_right T1 (le_max_left _ _))
      simp only [cert]
      --> ⊢ (mm c i - Q - T) * (hm c / 6 + Q * (t - r / t)) + uu c i * Q * (r / t) - lam c i * ((x - t + 1) * Q - 1.2 * hm c) - share c i * g' * Q + Q * (sg c i * (T * (t - q / t) + (t - 1) - w) + t * k) + Km * (hm c / 6) ≤ Z
      linear_combination h2 + Q * h3 + lam c i * Q * d1 + T / 6 * hm0 + Q * share c i * hg
    have key {r r2 q w k lo inv y Z : ℝ} (r1 : r ≤ 1) (r3 : r2 ≤ 1) (y1 : lo ≤ y) (yL : L c ≤ y) (i0 : 0 ≤ inv) (i1 : inv * y ≤ 1)
        (h : worst c i r r2 q w k lo inv ≤ Z) :
        (∀ V, 0 < V → V ≤ uu c i → V * (hm c / 6 + (mm c i + Km - V) * (t - r / t)) ≤ Z) ∧
        Ineq cert (hm c) (sg c i) (mm c i) (lam c i) (uu c i) x q w k Z r (share c i * (uu c i / (t * y) + lam c i * (2 - t) / y ^ 2)) ∧
        Ineq cert (hm c) (sg c i) (mm c i) (lam c i) (uu c i) x q w k Z r2 (share c i * (uu c i / (t * y) - lam c i * t / y ^ 2)) := by
      rw [worst, max_le_iff, max_le_iff] at h
      --> h : uu c i * (hm c / 6 + (mm c i + Km - uu c i) * (t - r / t)) ≤ Z ∧ need c i (r / t) (q / t) w k (uu c i / t * inv + lam c i * (2 - t) * inv ^ 2) ≤ Z ∧ need c i (r2 / t) (q / t) w k (uu c i / t * inv - lam c i * t / max lo 0.6 ^ 2) ≤ Z
      have t2 : 0 ≤ 2 - t := by norm_num [t]
      refine ⟨fun V _ Vu => ?_, ineq r1 h.2.1 ?_, ineq r3 h.2.2 ?_⟩
      --> V : ℝ;  x✝ : 0 < V;  Vu : V ≤ uu c i  ⊢ V * (hm c / 6 + (mm c i + Km - V) * (t - r / t)) ≤ Z
      · linear_combination h.1 + hm c / 6 * Vu + mul_nonneg (G0 r1).le
          (mul_nonneg (sub_nonneg.2 Vu) (show 0 ≤ mm c i + Km - uu c i - V by linarith))
      --> ⊢ uu c i / t * inv + lam c i * (2 - t) * inv ^ 2 ≤ uu c i / (t * y) + lam c i * (2 - t) / y ^ 2
      all_goals
        rcases a1 with a | a
        · simp [uu, a]
        have y0 : 0 < y := by linarith
        rw [← le_div_iff₀ y0] at i1
        try grw [max_le y1 (a.trans yL)]
        grw [i1]; apply le_of_eq; ring
    refine ⟨lam c i, uu c i, share c i, sg c i, σ0, a0, c0, a1.imp (fun h => by simp [uu, h]) fun h => ⟨h, by rw [uu, max_eq_left h], ?_⟩,
      fun r r0 rL => ?_⟩
    --> h : 0.6 ≤ L c  ⊢ (share c i * cert.t ^ 2) ^ 2 * (1 + 1 / L c ^ 2 + 2 * x / L c) ≤ 1
    · have L0 : 0 < L c := by linarith
      simp only [cert, share, max_eq_left h]
      --> ⊢ (1 / √(1 + 1 / L c ^ 2 + 2 * min 1 (d (i + 1)) / L c) / t ^ 2 * t ^ 2) ^ 2 * (1 + 1 / L c ^ 2 + 2 * x / L c) ≤ 1
      rw [div_mul_cancel₀ _ (by positivity), div_pow, Real.sq_sqrt (by positivity), one_pow, one_div_mul_eq_div, div_le_one (by positivity)]
      --> ⊢ 1 + 1 / L c ^ 2 + 2 * x / L c ≤ 1 + 1 / L c ^ 2 + 2 * min 1 (d (i + 1)) / L c
      gcongr
    --> r : ℝ;  r0 : 0 ≤ r;  rL : L c ≤ r  ⊢ (long)
    rcases cs r with ⟨j, hj, j1, j2, e⟩ | ⟨h, e⟩
    --> j : ℕ;  hj : j < n;  j1 : s j ≤ r;  j2 : r < s (j + 1);  e : ∀ (a : ℕ → ℝ), step s n a r = a j
    --> ⊢ (long)
    · have sj := s00 (j + 1) hj
      --> sj : 0 ≤ s (j + 1)  ⊢ (long)
      have b : 1 ≤ s (j + 1) ^ 2 + 1 + 2 * s (j + 1) * min 1 (d (i + 1)) := by nlinarith
      have ρ0 : 0 ≤ rho i j := by unfold rho; /-> ⊢ 0 ≤ 1 / √(s (j + 1) ^ 2 + 1 + 2 * s (j + 1) * min 1 (d (i + 1))) -/ positivity
      have ρ1 : rho i j ≤ 1 := div_le_one_of_le₀ (Real.one_le_sqrt.2 b) (by positivity)
      refine ⟨rho i j, rho2 i j, ρ0, ?_, le_max_of_le_left ρ0, max_le (le_add_of_nonneg_right (by positivity))
        (min_le_of_right_le (by gcongr)), ?_⟩
      --> ⊢ rho i j ^ 2 * (r ^ 2 + 1 + 2 * r * x) ≤ 1
      · rw [rho, div_pow, Real.sq_sqrt (by linarith), one_pow, one_div_mul_eq_div, div_le_one (by linarith)]
        --> ⊢ r ^ 2 + 1 + 2 * r * x ≤ s (j + 1) ^ 2 + 1 + 2 * s (j + 1) * min 1 (d (i + 1))
        gcongr
      · have := key ρ1 (max_le ρ1 (min_le_of_left_le (by norm_num))) j1 rL (one_div_nonneg.2 sj)
          (by rw [one_div_mul_eq_div]; exact div_le_one_of_le₀ j2.le sj) ((a3 j hj).resolve_left (by linarith))
        simp only [cert, blk, e, Nat.floor_natCast, if_neg (not_le.2 (j2.trans_le (grid_mono sm hj le_rfl)))]
        exact this
    --> h : r < s 0 ∨ s n ≤ r;  e : ∀ (a : ℕ → ℝ), step s n a r = 0  ⊢ (long)
    · refine ⟨0, 0, le_rfl, by simp, le_rfl, by simp, ?_⟩
      have := key zero_le_one zero_le_one (h.resolve_left (by linarith)) rL le_rfl (by simp) a2
      simp only [cert, blk, e, Nat.floor_zero, if_pos (h.resolve_left (by linarith)), sub_zero]
      exact this
  have h0 b j (hj : j < n) : 0 ≤ hinge b j := by have := (F8 j hj).1; unfold hinge; /-> this : 0 ≤ eta j  ⊢ 0 ≤ if eta j = 0 then 0 else eta j * max 0 (1 / s j + s0 - shade b j - knee j) -/ positivity
  have hb r : blk r < n / 32 + 1 := by
    rcases cs r with ⟨j, hj, -, -, e⟩ | ⟨-, e⟩ <;> simp only [blk, e, Nat.floor_natCast, Nat.floor_zero] <;> omega
  have Dl x i r (r0 : 0 ≤ r) (hr : r ≤ x) : Dlow x i ≤ step s n D r := by
    unfold Dlow; split_ifs with h
    swap; /-> h : ¬(i < n ∧ x < s (i + 1))  ⊢ 0 ≤ step s n D r -/ · exact al' _ le_rfl (fun j hj => (F1 j hj).2.1) r
    --> h : i < n ∧ x < s (i + 1)  ⊢ D i ≤ step s n D r
    obtain ⟨j, hj, c⟩ := (exists_cell s (sz ▸ r0) (i + 1)).resolve_right (by linarith)
    --> j : ℕ;  hj : j < i + 1;  c : s j ≤ r ∧ r < s (j + 1)
    rw [step_in sm (by omega) c]
    --> ⊢ D i ≤ D j
    replace h := h.1; replace hj := Nat.le_of_lt_succ hj
    --> h : i < n;  hj : j ≤ i
    induction i, hj using Nat.le_induction with
    --> h : j < n  ⊢ D j ≤ D j
    | base => rfl
    --> ih : i < n → D i ≤ D j;  h : i + 1 < n  ⊢ D (i + 1) ≤ D j
    | succ i _ ih => exact (F5 i (by omega)).trans (ih (by omega))
  have bal c (hc : c < nc) : BallC cert (L c) (step s n fun j => delta c j nq + Pen j) := by
    intro r
    --> r : ℝ
    --> ⊢ cert.Pen r ≤ step s n (fun j => delta c j nq + Pen j) r ∧ (cert.A r ≤ cert.Pen r ∨ 1 < r ∧ ∃ η p0, 0 ≤ η ∧ (∀ (s : ℝ), η * (1 / r + cert.s0 - shield r s - p0) ≤ cert.δ1 s r) ∧ ∀ (p : ℝ), 0 ≤ p → p ≤ cert.t ^ 2 / r → ∃ α v, Line cert (L c) r α v ∧ cert.A r * p - step s n (fun j => delta c j nq + Pen j) r - max 0 (η * (p - p0)) ≤ (1 - p) * (α * p + v - cert.Pen r))
    rcases cs r with ⟨j, hj, j1, j2, e⟩ | ⟨h, e⟩
    swap; /-> h : r < s 0 ∨ s n ≤ r;  e : ∀ (a : ℕ → ℝ), step s n a r = 0 -/ · simp [cert, e]
    --> j : ℕ;  hj : j < n;  j1 : s j ≤ r;  j2 : r < s (j + 1);  e : ∀ (a : ℕ → ℝ), step s n a r = a j
    simp only [Line, cert, e]
    refine ⟨by linarith [δ0 c j nq], ?_⟩
    by_cases hA : A j = 0
    --> hA : A j = 0  ⊢ (long)
    · simp [hA]
    --> hA : ¬A j = 0  ⊢ (long)
    obtain ⟨b1, b2, b3, b4, b5⟩ := (F6 j hj).resolve_left hA
    --> b1 : 1 < s j;  b2 : 0 ≤ be j;  b3 : mi j < nm;  b4 : ∀ i < nx, al j + be j * sh (mi j) i ≤ reach j i
    --> b5 : ∀ c < nc, ∀ q < nq, 0 ≤ al j + be j * tau (mi j) c q  ⊢ (long)
    obtain ⟨c1, c2, c3⟩ := G7 _ b3 c hc
    --> c1 : tb (mi j) c 0 = 0;  c2 : tb (mi j) c nq = 1
    --> c3 : ∀ q < nq, ∀ i < nx, peak (mi j) c q c i ≤ 0 ∧ tau (mi j) c q + peak (mi j) c q 0 i ≤ sh (mi j) i
    --> ⊢ (long)
    have η0 := (F8 j hj).1
    --> η0 : 0 ≤ eta j  ⊢ (long)
    have sj : 0 < s j := by linarith
    have r0 : 0 < r := by linarith
    refine .inr ⟨by linarith, eta j, knee j, η0, fun x => ?_, fun p p0 p1 => ?_⟩
    --> x : ℝ  ⊢ eta j * (1 / r + s0 - shield r x - knee j) ≤ hinge (blk x) j
    · unfold hinge; split_ifs with h
      --> h : eta j = 0  ⊢ eta j * (1 / r + s0 - shield r x - knee j) ≤ 0
      · simp [h]
      --> h : ¬eta j = 0
      --> ⊢ eta j * (1 / r + s0 - shield r x - knee j) ≤ eta j * max 0 (1 / s j + s0 - shade (blk x) j - knee j)
      refine mul_le_mul_of_nonneg_left (le_max_of_le_right ?_) η0
      --> ⊢ 1 / r + s0 - shield r x - knee j ≤ 1 / s j + s0 - shade (blk x) j - knee j
      gcongr
      --> ⊢ shade (blk x) j ≤ shield r x
      unfold shade; split_ifs with h
      --> h : 2 ≤ s (32 * blk x)
      --> ⊢ 1 / (s (j + 1) + s (min n (32 * blk x + 32))) - 1 / (s j * s (32 * blk x) + 1) ≤ shield r x
      · rcases cs x with ⟨i, hi, i1, i2, e⟩ | ⟨-, e⟩ <;> simp only [blk, e, Nat.floor_natCast, Nat.floor_zero, mul_zero] at h ⊢
        swap; /-> e : ∀ (a : ℕ → ℝ), step s n a x = 0;  h : 2 ≤ s 0  ⊢ 1 / (s (j + 1) + s (min n (0 + 32))) - 1 / (s j * s 0 + 1) ≤ shield r x -/ · linarith
        --> i : ℕ;  hi : i < n;  i1 : s i ≤ x;  i2 : x < s (i + 1);  e : ∀ (a : ℕ → ℝ), step s n a x = a i
        --> h : 2 ≤ s (32 * (i / 32))
        --> ⊢ 1 / (s (j + 1) + s (min n (32 * (i / 32) + 32))) - 1 / (s j * s (32 * (i / 32)) + 1) ≤ shield r x
        have x1 : s (32 * (i / 32)) ≤ x := (grid_mono sm (by omega) hi.le).trans i1
        have x2 : x ≤ s (min n (32 * (i / 32) + 32)) := i2.le.trans (grid_mono sm (by omega) (by omega))
        have x0 : 0 < x := by linarith
        rw [shield, if_pos (h.trans x1)]; /-> ⊢ … ≤ 1 / (r + x) - 1 / (r * x + 1) -/ gcongr
      --> h : ¬2 ≤ s (32 * blk x)  ⊢ 0 ≤ shield r x
      · unfold shield; split_ifs with h
        --> h : 2 ≤ x  ⊢ 0 ≤ 1 / (r + x) - 1 / (r * x + 1)
        exacts [sub_nonneg.2 (one_div_le_one_div_of_le (by linarith) (by nlinarith)), le_rfl]
    --> p : ℝ;  p0 : 0 ≤ p;  p1 : p ≤ t ^ 2 / r  ⊢ (long)
    obtain ⟨q, hq, q1, q2⟩ := closed_cell (fun q => tb (mi j) c q * (t ^ 2 / s j)) (r := p) nq0 (by simpa [c1])
      (by simp only [c2, one_mul]; /-> ⊢ p ≤ t ^ 2 / s j -/ exact p1.trans (by gcongr))
    --> q : ℕ;  hq : q < nq;  q1 : tb (mi j) c q * (t ^ 2 / s j) ≤ p
    --> q2 : p ≤ tb (mi j) c (q + 1) * (t ^ 2 / s j)  ⊢ (long)
    have hk k (h : k ∈ range nk) := G6 k (mem_range.1 h)
    --> hk : ∀ k ∈ range nk, |pole k| ≤ 0.9  ⊢ (long)
    refine ⟨al j + be j * tau (mi j) c q, offset c j q, ⟨be j, range nk, pole, co (mi j) c q, b2, hk, ?_, fun x x1 x2 => ?_⟩, ?_⟩
    --> ⊢ offset c j q ≤ be j * (∑ k ∈ range nk, co (mi j) c q k * (1 / (r - pole k)) - 20 * (t - 1) * ∑ k ∈ range nk, |co (mi j) c q k|)
    · exact mul_le_mul_of_nonneg_left (sub_le_sub_right (convex_sum (range nk) (co (mi j) c q) (fun k r => 1 / (r - pole k)) j1 j2.le
        fun k h => convex_pole (by linarith [abs_le.1 (hk k h)])).1 _) b2
    --> x : ℝ;  x1 : -1 ≤ x;  x2 : x ≤ 1
    --> ⊢ ∑ k ∈ range nk, co (mi j) c q k * axial (max (L c) 1) (pole k) x ≤ 0 ∧ ∀ (s : ℝ), 0 ≤ s → s ≤ √(r ^ 2 + 1 - 2 * r * x) + s0 → al j + be j * tau (mi j) c q + be j * ∑ k ∈ range nk, co (mi j) c q k * axial 1 (pole k) x ≤ step Numerics.s n D s
    · obtain ⟨i, hi, i1, i2⟩ := closed_cell X nx0 (G3 ▸ x1) (G4 ▸ x2)
      --> i : ℕ;  hi : i < nx;  i1 : X i ≤ x;  i2 : x ≤ X (i + 1)
      have pk b : ∑ k ∈ range nk, co (mi j) c q k * axial (max (L b) 1) (pole k) x ≤ peak (mi j) c q b i :=
        (convex_sum (range nk) (co (mi j) c q) (fun k => axial (max (L b) 1) (pole k)) i1 i2
          fun k h => convex_axial (le_max_right _ _) (hk k h) (G5 i (by omega)).1 (G5 (i + 1) (by omega)).2).2
      refine ⟨(pk c).trans (c3 q hq i hi).1, fun y y0 hy => le_trans ?_ ((b4 i hi).trans (Dl _ _ y y0 (hy.trans ?_)))⟩
      --> y : ℝ;  y0 : 0 ≤ y;  hy : y ≤ √(r ^ 2 + 1 - 2 * r * x) + s0  ⊢ … ≤ al j + be j * sh (mi j) i
      · have := pk 0
        --> this : ∑ k ∈ range nk, co (mi j) c q k * axial (max (L 0) 1) (pole k) x ≤ peak (mi j) c q 0 i
        rw [Lz, max_eq_right zero_le_one] at this
        --> this : ∑ k ∈ range nk, co (mi j) c q k * axial 1 (pole k) x ≤ peak (mi j) c q 0 i
        linear_combination be j * (this + (c3 q hq i hi).2)
      --> y : ℝ;  y0 : 0 ≤ y;  hy : y ≤ √(r ^ 2 + 1 - 2 * r * x) + s0
      --> ⊢ √(r ^ 2 + 1 - 2 * r * x) + s0 ≤ √(s (j + 1) ^ 2 + 1 - 2 * s (j + 1) * X i) + s0
      · refine add_le_add (Real.sqrt_le_sqrt ?_) le_rfl
        --> ⊢ r ^ 2 + 1 - 2 * r * x ≤ s (j + 1) ^ 2 + 1 - 2 * s (j + 1) * X i
        linear_combination 2 * r * i1 + mul_nonneg (sub_nonneg.2 j2.le) (show 0 ≤ s (j + 1) + r - 2 * X i by linarith)
    --> ⊢ (A j + Pen j) * p - (delta c j nq + Pen j) - max 0 (eta j * (p - knee j)) ≤ (1 - p) * ((al j + be j * tau (mi j) c q) * p + offset c j q - Pen j)
    · have mono m (hm : q + 1 ≤ m) : delta c j (q + 1) ≤ delta c j m := by
        induction m, hm using Nat.le_induction with
        --> ⊢ delta c j (q + 1) ≤ delta c j (q + 1)
        | base => rfl
        --> ih : delta c j (q + 1) ≤ delta c j m  ⊢ delta c j (q + 1) ≤ delta c j (m + 1)
        | succ m _ ih => rw [delta.eq_1 c j (m + 1), if_neg (by omega), if_neg hA]; /-> ⊢ delta c j (q + 1) ≤ max (delta c j (m + 1 - 1)) (piece j (al j + be j * tau (mi j) c (m + 1 - 1)) (offset c j (m + 1 - 1)) (tb (mi j) c (m + 1 - 1) * (t ^ 2 / s j)) (tb (mi j) c (m + 1) * (t ^ 2 / s j))) -/ exact le_max_of_le_left ih
      have h := mono nq hq
      --> h : delta c j (q + 1) ≤ delta c j nq
      generalize delta c j nq = M at h ⊢
      --> M : ℝ;  h : delta c j (q + 1) ≤ M
      --> ⊢ (A j + Pen j) * p - (M + Pen j) - max 0 (eta j * (p - knee j)) ≤ …
      rw [delta, if_neg (by omega), if_neg hA, piece, max_le_iff, max_le_iff, max_le_iff] at h
      obtain ⟨-, ⟨h1, h2⟩, h3⟩ := h
      --> h3 : excess j (al j + be j * tau (mi j) c (q + 1 - 1)) (offset c j (q + 1 - 1)) (max (tb (mi j) c (q + 1 - 1) * (t ^ 2 / s j)) (min (tb (mi j) c (q + 1) * (t ^ 2 / s j)) (knee j))) ≤ M
      --> h1 : excess j (al j + be j * tau (mi j) c (q + 1 - 1)) (offset c j (q + 1 - 1)) (tb (mi j) c (q + 1 - 1) * (t ^ 2 / s j)) ≤ M
      --> h2 : excess j (al j + be j * tau (mi j) c (q + 1 - 1)) (offset c j (q + 1 - 1)) (tb (mi j) c (q + 1) * (t ^ 2 / s j)) ≤ M
      linarith [hinge_ends (A := A j) (k := knee j) (v := offset c j q) (M := M) (b5 c hc q hq) η0 q1 q2
        (by rintro x (rfl | rfl | rfl); /-> ⊢ A j * (tb (mi j) c q * (t ^ 2 / s j)) - max 0 (eta j * (tb (mi j) c q * (t ^ 2 / s j) - knee j)) - (1 - tb (mi j) c q * (t ^ 2 / s j)) * ((al j + be j * tau (mi j) c q) * (tb (mi j) c q * (t ^ 2 / s j)) + offset c j q) ≤ M -/ exacts [h1, h2, h3])]
  refine ⟨k0, t1, by norm_num [cert, s0], by norm_num [cert, s0], by norm_num [cert, s0], by norm_num [cert, t], by norm_num [cert, s0, t], e0, by change e < _; linarith, T0, l0,
    al' _ le_rfl fun j hj => (F1 j hj).2.1, ⟨Dmax, M1', al' (· ≤ Dmax) M0 fun j hj => (F1 j hj).2.2.1⟩,
    al' _ le_rfl fun j hj => add_nonneg (A0 j hj) (Pen0 j hj), fun r hr => ?_, al' _ le_rfl Pen0,
    fun x => al' _ le_rfl (h0 _), fun x => ⟨?_, F9 _ (hb x)⟩, fun r hr => ?_, ?_, ?_⟩
  --> r : ℝ;  hr : r < 1  ⊢ cert.A r ≤ 0
  · rcases cs r with ⟨j, hj, j1, j2, e⟩ | ⟨h, e⟩
    --> j : ℕ;  hj : j < n;  j1 : s j ≤ r;  j2 : r < s (j + 1);  e : ∀ (a : ℕ → ℝ), step s n a r = a j
    · simp [cert, e, (low j hj).resolve_left (by linarith)]
    --> h : r < s 0 ∨ s n ≤ r;  e : ∀ (a : ℕ → ℝ), step s n a r = 0
    · simp [cert, e]
  --> x : ℝ  ⊢ 0 ≤ cert.K1 x
  · simp only [cert, K1]
    --> ⊢ 0 ≤ ∑ j ∈ range n, k2 * hinge (blk x) j * (t * vol j)
    refine sum_nonneg fun j hj => ?_
    --> j : ℕ;  hj : j ∈ range n  ⊢ 0 ≤ k2 * hinge (blk x) j * (t * vol j)
    rw [mem_range] at hj
    --> hj : j < n
    have := h0 (blk x) j hj
    --> this : 0 ≤ hinge (blk x) j
    have : 0 ≤ s (j + 1) ^ 3 - s j ^ 3 := sub_nonneg.2 (pow_le_pow_left₀ (s00 j hj.le) (sm j hj).le 3)
    unfold vol; /-> ⊢ 0 ≤ k2 * hinge (blk x) j * (t * ((s (j + 1) ^ 3 - s j ^ 3) / 3)) -/ positivity
  --> r : ℝ;  hr : 0 ≤ r
  --> ⊢ 0 ≤ cert.ρc r ∧ cert.ρc r * (r + 1) ≤ 1 ∧ cert.W r ≤ cert.Tm * (cert.t - cert.ρc r / cert.t)
  · rcases cs r with ⟨j, hj, j1, j2, e⟩ | ⟨h, e⟩
    --> j : ℕ;  hj : j < n;  j1 : s j ≤ r;  j2 : r < s (j + 1);  e : ∀ (a : ℕ → ℝ), step s n a r = a j
    · have sj := s00 (j + 1) hj
      --> sj : 0 ≤ s (j + 1)
      simp only [cert, e, if_neg (not_le.2 (j2.trans_le (grid_mono sm hj le_rfl)))]
      --> ⊢ 0 ≤ rc j ∧ rc j * (r + 1) ≤ 1 ∧ W j ≤ Tm * (t - rc j / t)
      exact ⟨by unfold rc; positivity, by rw [rc, one_div_mul_eq_div, div_le_one] <;> linarith, F4 j hj⟩
    --> h : r < s 0 ∨ s n ≤ r;  e : ∀ (a : ℕ → ℝ), step s n a r = 0
    · simpa [cert, e, h.resolve_left (by linarith)] using F3
  --> ⊢ ∃ W, (Sup W fun r => cert.k2 * cert.A r) ∧ ∀ (s : ℝ), cert.W s ≤ W s
  · obtain ⟨V, v1, v2⟩ := step_sup (s := s) (a := fun j => k2 * (A j + Pen j)) t1 n fun j hj =>
      ⟨sm j hj, mul_nonneg k0.le (add_nonneg (A0 j hj) (Pen0 j hj)), (low j hj).imp_right fun h => by simp [h]⟩
    --> V : ℝ → ℝ;  v1 : Sup V (step s n fun j => k2 * (A j + Pen j))
    --> v2 : ∀ m ≤ n, ∀ (r : ℝ), (∀ j < m, s (j + 1) ≤ r) → ∑ j ∈ range m, k2 * (A j + Pen j) * ((s (j + 1) ^ 3 - s j ^ 3) / 3 / t * (1 / s (j + 1) - 1 / r)) ≤ V r
    have hM m r : M1 m - M2 m / r = ∑ j ∈ range m, k2 * (A j + Pen j) * ((s (j + 1) ^ 3 - s j ^ 3) / 3 / t * (1 / s (j + 1) - 1 / r)) := by
      induction m with
      --> ⊢ M1 0 - M2 0 / r = ∑ j ∈ range 0, …
      | zero => rw [M1, M2]; /-> ⊢ (if 0 = 0 then 0 else M1 (0 - 1) + k2 * (A (0 - 1) + Pen (0 - 1)) * (vol (0 - 1) / t) / s 0) - (if 0 = 0 then 0 else M2 (0 - 1) + k2 * (A (0 - 1) + Pen (0 - 1)) * (vol (0 - 1) / t)) / r = … -/ simp
      --> ih : M1 m - M2 m / r = ∑ j ∈ range m, k2 * (A j + Pen j) * ((s (j + 1) ^ 3 - s j ^ 3) / 3 / t * (1 / s (j + 1) - 1 / r))
      --> ⊢ M1 (m + 1) - M2 (m + 1) / r = ∑ j ∈ range (m + 1), …
      | succ m ih => rw [M1, M2, sum_range_succ, ← ih]; simp [vol]; /-> ⊢ M1 m + k2 * (A m + Pen m) * ((s (m + 1) ^ 3 - s m ^ 3) / 3 / t) / s (m + 1) - (M2 m + k2 * (A m + Pen m) * ((s (m + 1) ^ 3 - s m ^ 3) / 3 / t)) / r = M1 m - M2 m / r + k2 * (A m + Pen m) * ((s (m + 1) ^ 3 - s m ^ 3) / 3 / t * ((s (m + 1))⁻¹ - r⁻¹)) -/ ring
    have V0 r : 0 ≤ V r := by simpa using v2 0 (by omega) r
    have key m (hm : m ≤ n) r (hr : s m ≤ r) : W m ≤ V r := by
      unfold W; split_ifs with h
      --> h : m = 0  ⊢ 0 ≤ V r
      · exact V0 r
      --> h : ¬m = 0  ⊢ M1 m - M2 m / s m ≤ V r
      refine le_trans ?_ (v2 m hm r fun j hj => (grid_mono sm hj hm).trans hr)
      --> ⊢ M1 m - M2 m / s m ≤ ∑ j ∈ range m, k2 * (A j + Pen j) * ((s (j + 1) ^ 3 - s j ^ 3) / 3 / t * (1 / s (j + 1) - 1 / r))
      rw [hM]; refine sum_le_sum fun j hj => ?_
      --> j : ℕ;  hj : j ∈ range m
      --> ⊢ k2 * (A j + Pen j) * ((s (j + 1) ^ 3 - s j ^ 3) / 3 / t * (1 / s (j + 1) - 1 / s m)) ≤ …
      rw [mem_range] at hj
      --> hj : j < m
      have a := s00 j (by omega); have b := sm j (by omega)
      --> a : 0 ≤ s j;  b : s j < s (j + 1)
      have : 0 < s m := by linarith [grid_mono sm hj hm]
      have : 0 ≤ s (j + 1) ^ 3 - s j ^ 3 := sub_nonneg.2 (by gcongr)
      have := A0 j (by omega); have := Pen0 j (by omega)
      --> this✝ : 0 ≤ A j;  this : 0 ≤ Pen j
      gcongr
    refine ⟨V, by simpa only [cert, step_mul] using v1, fun r => ?_⟩
    --> r : ℝ  ⊢ cert.W r ≤ V r
    simp only [cert]; split_ifs with h
    --> h : s n ≤ r  ⊢ W n ≤ V r
    · exact key n le_rfl r h
    --> h : ¬s n ≤ r  ⊢ step s n W r ≤ V r
    rcases cs r with ⟨j, hj, j1, j2, e⟩ | ⟨h, e⟩ <;> rw [e]
    --> j : ℕ;  hj : j < n;  j1 : s j ≤ r;  j2 : r < s (j + 1);  e : ∀ (a : ℕ → ℝ), step s n a r = a j
    --> ⊢ W j ≤ V r
    exacts [key j hj.le r j1, V0 r]
  --> ⊢ ∀ᶠ (ε : ℝ) in 𝓝[>] 0, Classes cert ε
  · have ms c (_ : c ∈ range nc) := step_mass (s := s) (a := fun j => k2 * (delta c j nq + Pen j)) t1 n fun j hj =>
      ⟨sm j hj, mul_nonneg k0.le (add_nonneg (δ0 c j nq) (Pen0 j hj)), (low j hj).imp_right fun h => by rw [delta]; /-> c : ℕ;  x✝ : c ∈ range nc;  j : ℕ;  hj : j < n;  h : A j = 0 ∧ Pen j = 0  ⊢ k2 * ((if nq = 0 then 0 else if A j = 0 then 0 else max (delta c j (nq - 1)) (piece j (al j + be j * tau (mi j) c (nq - 1)) (offset c j (nq - 1)) (tb (mi j) c (nq - 1) * (t ^ 2 / s j)) (tb (mi j) c nq * (t ^ 2 / s j)))) + Pen j) = 0 -/ simp [h]⟩
    --> ms : ∀ c ∈ range nc, Mass (step s n fun j => k2 * (delta c j nq + Pen j)) (∑ j ∈ range n, k2 * (delta c j nq + Pen j) * (t * ((s (j + 1) ^ 3 - s j ^ 3) / 3)))
    have ms' b (_ : b ∈ range (n / 32 + 1)) := step_mass (s := s) (a := fun j => k2 * hinge b j) t1 n fun j hj =>
      ⟨sm j hj, mul_nonneg k0.le (h0 b j hj), (F8 j hj).2.imp_right fun h => by simp [h, hinge]⟩
    --> ms' : ∀ b ∈ range (n / 32 + 1), Mass (step s n fun j => k2 * hinge b j) (∑ j ∈ range n, k2 * hinge b j * (t * ((s (j + 1) ^ 3 - s j ^ 3) / 3)))
    filter_upwards [(eventually_all_finset _).2 ms, (eventually_all_finset _).2 ms'] with ε h h'
    --> ε : ℝ
    --> h : ∀ i ∈ range nc, ∀ (S : Finset Z3), ∑ n ∈ S, ε ^ 3 * step s Numerics.n (fun j => k2 * (delta i j nq + Pen j)) (ε * nr n) ≤ 4 * Real.pi * ∑ j ∈ range n, k2 * (delta i j nq + Pen j) * (t * ((s (j + 1) ^ 3 - s j ^ 3) / 3))
    --> h' : ∀ i ∈ range (n / 32 + 1), ∀ (S : Finset Z3), ∑ n ∈ S, ε ^ 3 * step s Numerics.n (fun j => k2 * hinge i j) (ε * nr n) ≤ 4 * Real.pi * ∑ j ∈ range n, k2 * hinge i j * (t * ((s (j + 1) ^ 3 - s j ^ 3) / 3))
    refine ⟨fun x S => by simp only [cert, step_mul _ _ _ k2]; exact h' _ (mem_range.2 (hb x)) S, fun r hr => ?_⟩
    --> r : ℝ;  hr : 1 < r
    --> ⊢ ∃ L K P Pm δ, L + 1 ≤ r ∧ L ≤ cert.ℓ ∧ (∀ (s : ℝ), L ≤ s → cert.Pen s ≤ Pm) ∧ P ≤ cert.Pen r ∧ OneC cert (cert.k2 * (cert.Λ + Pm)) L K P ∧ BallC cert L δ ∧ ∀ (S : Finset Z3), ∑ n ∈ S, ε ^ 3 * (cert.k2 * δ (ε * nr n)) ≤ 4 * Real.pi * K
    obtain ⟨c, hc, c1, c2⟩ : ∃ c < nc, L c + 1 ≤ r ∧ P c ≤ step s n Pen r := by
      have p0 : 0 ≤ step s n Pen r := al' _ le_rfl Pen0 r
      rcases exists_cell L (r := r - 1) (by linarith) nc with ⟨c, hc, c1, c2⟩ | h
      --> c : ℕ;  hc : c < nc;  c1 : L c ≤ r - 1;  c2 : r - 1 < L (c + 1)
      · refine ⟨c, hc, by linarith, ?_⟩
        --> ⊢ P c ≤ step s n Pen r
        obtain ⟨-, a | a, b⟩ := F2 c hc
        --> b : ∀ j < n, s (j + 1) ≤ L c + 1 ∨ L (c + 1) + 1 ≤ s j ∨ P c ≤ Pen j;  a : P c ≤ 0
        · linarith
        --> b : ∀ j < n, s (j + 1) ≤ L c + 1 ∨ L (c + 1) + 1 ≤ s j ∨ P c ≤ Pen j;  a : L (c + 1) + 1 ≤ s n
        rcases cs r with ⟨j, hj, j1, j2, e⟩ | ⟨h | h, -⟩
        --> j : ℕ;  hj : j < n;  j1 : s j ≤ r;  j2 : r < s (j + 1);  e : ∀ (a : ℕ → ℝ), step s n a r = a j
        · rw [e]; /-> ⊢ P c ≤ Pen j -/ exact ((b j hj).resolve_left (by linarith)).resolve_left (by linarith)
        --> h : r < s 0
        all_goals linarith
      --> h : L nc ≤ r - 1
      · exact ⟨nc - 1, by omega, by linarith, by linarith⟩
    refine ⟨L c, K c, P c, Pm c, _, c1, (F2 c hc).1, fun x hx => ?_, c2, one c hc, bal c hc, fun S => ?_⟩
    --> x : ℝ;  hx : L c ≤ x  ⊢ cert.Pen x ≤ Pm c
    · rcases cs x with ⟨j, hj, j1, j2, e⟩ | ⟨-, e⟩ <;> simp only [cert, e]
      --> j : ℕ;  hj : j < n;  j1 : s j ≤ x;  j2 : x < s (j + 1);  e : ∀ (a : ℕ → ℝ), step s n a x = a j
      --> ⊢ Pen j ≤ Pm c
      exacts [((F2' c hc).2 j hj).resolve_left (by linarith), (F2' c hc).1]
    --> S : Finset Z3
    --> ⊢ ∑ n ∈ S, ε ^ 3 * (cert.k2 * step s Numerics.n (fun j => delta c j nq + Pen j) (ε * nr n)) ≤ 4 * Real.pi * K c
    simp only [step_mul _ _ _ cert.k2]
    --> ⊢ ∑ x ∈ S, ε ^ 3 * step s n (fun j => cert.k2 * (delta c j nq + Pen j)) (ε * nr x) ≤ 4 * Real.pi * K c
    exact h c (mem_range.2 hc) S

theorem bound_of_facts (F : Facts) {b} (hb : b ≤ Numerics.mu - Numerics.Lam * Numerics.t ^ 6) : Claim b :=
  claim_of_valid (cert_valid F) (by simp only [cert, Numerics.k2, density] <;> norm_num) hb

end HS
end
end

theorem main : Facts → Claim (1.09177757203137) :=
  fun F => HS.bound_of_facts F F.1
```
